# Energy of BH₃³⁺ in a planar arrangement: bounds proved in Lean

## Problem

I want rigorous lower and upper bounds on the ground-state energy of BH₃³⁺ in a planar arrangement, in hartree. It has 5 electrons, whose total spin is free. The Hamiltonian is the nonrelativistic Coulomb one, with fixed point nuclei, and the energy includes their repulsion. The Lean file below gives their positions in bohr.

## Result

The exact value is between -46.654 and -23.947. The bounds differ by 49% of the size of the lower one.

## The claim in Lean 4

```lean
import Mathlib

open MeasureTheory

abbrev Space := EuclideanSpace ℝ (Fin 3)

/-- `N` quantum particles: their masses, their potential energy, and a condition on their wave function. -/
structure Particles (N : ℕ) where
  mass : Fin N → ℝ
  potential : (Fin N → Space) → ℝ
  Allowed : ((Fin N → Space) → ℝ) → Prop

def Particles.IsState {N : ℕ} (S : Particles N) (ψ : (Fin N → Space) → ℝ) : Prop :=
  ContDiff ℝ (⊤ : ℕ∞) ψ ∧ HasCompactSupport ψ ∧ S.Allowed ψ ∧ ∫ x, ψ x ^ 2 = 1

noncomputable def kinetic {N : ℕ} (mass : Fin N → ℝ) (ψ : (Fin N → Space) → ℝ)
    (x : Fin N → Space) : ℝ :=
  ∑ i, ∑ k, fderiv ℝ ψ x (Pi.single i (EuclideanSpace.single k 1)) ^ 2 / (2 * mass i)

noncomputable def Particles.energy {N : ℕ} (S : Particles N) (ψ : (Fin N → Space) → ℝ) : ℝ :=
  ∫ x, (kinetic S.mass ψ x + S.potential x * ψ x ^ 2)

noncomputable def Particles.groundEnergy {N : ℕ} (S : Particles N) : ℝ :=
  sInf (S.energy '' {ψ | S.IsState ψ})

/-- The Pauli principle for electrons, of which the first `up` have spin up and the rest spin down. -/
def Pauli {N : ℕ} (up : ℕ) (ψ : (Fin N → Space) → ℝ) : Prop :=
  ∀ i j : Fin N, i ≠ j → (i.val < up ↔ j.val < up) → ∀ x, ψ (x ∘ Equiv.swap i j) = -ψ x

/-- The Coulomb energy of electrons at `x`, among nuclei given as (charge, position). -/
noncomputable def coulomb {N : ℕ} (nuclei : List (ℝ × Space)) (x : Fin N → Space) : ℝ :=
  ∑ i, ((∑ j ∈ Finset.Iio i, 1 / ‖x i - x j‖) - (nuclei.map fun n => n.1 / ‖x i - n.2‖).sum)

/-- The Coulomb repulsion of the nuclei, with each pair counted once. -/
noncomputable def nuclearRepulsion : List (ℝ × Space) → ℝ
  | [] => 0
  | n :: rest => (rest.map fun m => n.1 * m.1 / ‖n.2 - m.2‖).sum + nuclearRepulsion rest

/-- `N` electrons, `up` of them with spin up, among fixed nuclei. -/
noncomputable def molecule (N up : ℕ) (nuclei : List (ℝ × Space)) : Particles N where
  mass _ := 1
  potential x := coulomb nuclei x + nuclearRepulsion nuclei
  Allowed := Pauli up

/-- The same particles, with a further condition on their wave function. -/
def Particles.restrict {N : ℕ} (S : Particles N) (P : ((Fin N → Space) → ℝ) → Prop) : Particles N :=
  { S with Allowed := fun ψ => S.Allowed ψ ∧ P ψ }

/-- The same particles, with `V` added to their potential energy. -/
def Particles.perturb {N : ℕ} (S : Particles N) (V : (Fin N → Space) → ℝ) : Particles N :=
  { S with potential := fun x => S.potential x + V x }

/-- The energy levels, by the min-max principle. They are counted from 0, with multiplicity. -/
noncomputable def Particles.level {N : ℕ} (S : Particles N) (k : ℕ) : ℝ :=
  sInf {E | ∃ ψ : Fin (k + 1) → (Fin N → Space) → ℝ, ∀ c : Fin (k + 1) → ℝ, ∑ a, c a ^ 2 = 1 →
    S.IsState (∑ a, c a • ψ a) ∧ S.energy (∑ a, c a • ψ a) ≤ E}

noncomputable def mean {N : ℕ} (f ψ : (Fin N → Space) → ℝ) : ℝ :=
  ∫ x, f x * ψ x ^ 2

/-- The value of `A` in the ground state, or its least value if there are several: the lower limit of
`A ψ` as the energy of `ψ` tends to the lowest. -/
noncomputable def Particles.groundValue {N : ℕ} (S : Particles N) (A : ((Fin N → Space) → ℝ) → ℝ) : ℝ :=
  sSup {a | ∃ ε > 0, ∀ ψ, S.IsState ψ → S.energy ψ ≤ S.groundEnergy + ε → a ≤ A ψ}

noncomputable def nuclei : List (ℝ × Space) :=
  [(5, !₂[0.286, 0.973, 0]), (1, !₂[-1.444, 0.214, 0]), (1, !₂[-0.65, -1.747, 0]),
   (1, !₂[0.665, -3.333, 0])]

noncomputable def quantity : ℝ :=
  (molecule 5 3 nuclei).groundEnergy

def Claim (bound : ℝ) : Prop :=
  bound ≤ quantity
```

## Numerical facts

These assertions were checked in ball arithmetic. The proof assumes them, as the proposition `Facts` about exact real numbers, with their definitions in the namespace `Numerics`. A body of `...` stands for an array in the certificate.

```python
def ex(a:Nat)->Real: ...
def ce(a:Nat,k:Nat)->Real: ...
def co(t:Nat)->Real: ...
def ix(t:Nat,i:Nat)->Nat: ...
def sw(i:Nat,j:Nat,t:Nat)->Nat: ...
def pc(i:Nat)->Real: ...
def aa()->Real: ...
def pq(r:Real)->Real:
    return sum(abs(pc(i))*r**i for i in range(9))
def pd(r:Real)->Real:
    return sum(abs(pc(i))*((real(i)+1)*r**i) for i in range(9))
def mm(r:Real)->Real:
    return exp(-abs(aa())*r)
def cost(r:Real)->Real:
    return abs(aa())*mm(r)/2+(1-mm(r))/r
def dc(l:Real,u:Real)->Real:
    return 1.7*pd(u)/(1+l*pq(l))**2+3.4*pq(u)/(1+l*pq(l))
def ds(l:Real,u:Real,d:Real)->Real:
    return max(l-d-0.0001,d-u)
def cb(d:Real)->Real:
    return cost(max(d,0.00001)) if d>0.00001 else 1.5*abs(aa())
def yy(y:Real)->Real:
    return y**2/2+max(5*y,3.4*y)
def cell(l:Real,u:Real)->Real:
    return dc(l,u)+(cb(ds(l,u,1.8891))+cb(ds(l,u,2.8765))+cb(ds(l,u,4.3226)))+yy(mm(max(0,ds(l,u,1.8891)))+mm(max(0,ds(l,u,2.8765)))+mm(max(0,ds(l,u,4.3226)))+3.4/(1+l*pq(l))-3.4)
assert all(cell(real(i)/20000,(real(i)+1)/20000)<=1.699 for i in range(400000))
assert cost(10)<=0.2 and mm(10)<=0.1 and 1<=pq(20)
def al(a:Nat)->Real:
    return max(0.001,ex(a))
def red(a:Real,b:Real)->Real:
    return a*b/(a+b)
def ga(p:Real,c:Real,x:Real)->Real:
    return sqrt(p/pi)*exp(-p*(x-c)**2)
def mid(a:Nat,b:Nat,k:Nat)->Real:
    return (al(a)*ce(a,k)+al(b)*ce(b,k))/(al(a)+al(b))
def bo(p:Real,r:Real)->Real:
    return 2/sqrt(pi)*(sqrt(p)*boys(0,p*r))
@table(10,10)
def ov(a:Nat,b:Nat)->Real:
    return prod(ga(red(al(a),al(b)),ce(a,k),ce(b,k)) for k in range(3))
def nu(a:Nat,b:Nat,x:Real,y:Real)->Real:
    return bo(al(a)+al(b),(mid(a,b,0)-x)**2+(mid(a,b,1)-y)**2+mid(a,b,2)**2)
@table(10,10)
def att(a:Nat,b:Nat)->Real:
    return 5*nu(a,b,0.286,0.973)+nu(a,b,-1.444,0.214)+nu(a,b,-0.65,-1.747)+nu(a,b,0.665,-3.333)
@table(10,10)
def ki(a:Nat,b:Nat)->Real:
    return sum(2*al(a)*al(b)*(1/(2*(al(a)+al(b)))+(mid(a,b,k)-ce(a,k))*(mid(a,b,k)-ce(b,k))) for k in range(3))
@table(10,10,10,10)
def ee(a:Nat,b:Nat,c:Nat,d:Nat)->Real:
    return bo(red(al(a)+al(b),al(c)+al(d)),sum((mid(c,d,k)-mid(a,b,k))**2 for k in range(3)))
def SS(s:Nat,t:Nat)->Real:
    return co(s)*co(t)*prod(ov(ix(s,i),ix(t,i)) for i in range(5))
def HH(s:Nat,t:Nat)->Real:
    return sum(ki(ix(s,i),ix(t,i)) for i in range(5))+sum(sum(ee(ix(s,i),ix(t,i),ix(s,j),ix(t,j)) for j in range(i))-att(ix(s,i),ix(t,i)) for i in range(5))
assert all(i==j or (i<3 and 3<=j) or (j<3 and 3<=i) or all(sw(i,j,t)<17280 and sw(i,j,sw(i,j,t))==t and co(sw(i,j,t))==-co(t) and all(ix(sw(i,j,t),j if l==i else i if l==j else l)==ix(t,l) for l in range(5)) for t in range(17280)) for i in range(5) for j in range(5))
eu=30.689
assert sum(SS(s,t)*(HH(s,t)+eu) for s in range(17280) for t in range(17280))<0
```

The certificate's arrays, by value or by size: ex: 10; ce: 10 × 3; co: 17280; ix: 17280 × 5; pc: 9; aa = 2.2034531162408864; sw: 5 × 5 × 17280.

## Proof

Comments that start with `-->` or `/->` are Lean's own output: what is new in the first goal and its hypotheses before the next tactic, apart from very long entries. In them, … is a subterm that hasn't changed since that goal or hypothesis was last shown.

```lean
open Numerics Real Finset Filter Topology
noncomputable section
abbrev X := Fin 5 → Space
def HI {α} [MeasureSpace α] (f:α→ℝ) (v:ℝ) := Integrable f ∧ ∫ x,f x=v
section
variable {α:Type} [MeasureSpace α] {f g:α→ℝ} {a b:ℝ}
lemma HI.of (h:∫ x,f x=a) (p:a≠0):HI f a := ⟨.of_integral_ne_zero (h ▸ p),h⟩
lemma HI.c (h:HI f a) (e:∀x,g x=f x) (v:b=a):HI g b := by rwa [funext e,v]
lemma HI.add (h:HI f a) (k:HI g b):HI (fun x=>f x+g x) (a+b) := ⟨h.1.add k.1,by rw [integral_add h.1 k.1,h.2,k.2]⟩
lemma HI.sub (h:HI f a) (k:HI g b):HI (fun x=>f x-g x) (a-b) := ⟨h.1.sub k.1,by rw [integral_sub h.1 k.1,h.2,k.2]⟩
lemma HI.m (h:HI f a) (c:ℝ):HI (fun x=>c*f x) (c*a) := ⟨h.1.const_mul c,by rw [integral_const_mul,h.2]⟩
lemma HI.sum {ι} (s:Finset ι) {f:ι→α→ℝ} {a:ι→ℝ} (h:∀i∈s,HI (f i) (a i)):HI (fun x=>∑i∈s,f i x) (∑i∈s,a i) := …  -- left out, as it's much like another proof
lemma HI.pi {n} {f:Fin n→α→ℝ} {a:Fin n→ℝ} [SigmaFinite (volume:Measure α)] (h:∀i,HI (f i) (a i)):HI (fun x:Fin n→α=>∏i,f i (x i)) (∏i,a i) :=
 ⟨Integrable.fintype_prod fun i=>(h i).1,by rw [integral_fintype_prod_volume_eq_prod];/-> ⊢ ∏ i, ∫ (x : α), f i x = ∏ i, a i -/ simp only [(h _).2]⟩
lemma HI.one {n} {f:Fin n→α→ℝ} [SigmaFinite (volume:Measure α)] (h:∀i,HI (f i) 1) (i) (k:HI (fun x=>f i x*g x) a):HI (fun x:Fin n→α=>(∏j,f j (x j))*g (x i)) a := by
 refine (HI.pi (f:=fun j x=>f j x*if j=i then g x else 1) (a:=fun j=>if j=i then a else 1) fun j=>?_).c (fun x=>by rw [prod_mul_distrib];simp) (by simp)
 --> j : Fin n  ⊢ HI (fun x => f j x * if j = i then g x else 1) (if j = i then a else 1)
 by_cases e:j=i <;> simp [e,k,h]
lemma HI.fub {β:Type} [MeasureSpace β] [SigmaFinite (volume:Measure α)] [SigmaFinite (volume:Measure β)] {F:β×α→ℝ} (m:Measurable F) (p:∀x,0≤F x) (h:∀y,HI (fun x=>F (x,y)) (f y)) (k:HI f a):HI F a := by
 have i:Integrable F (volume.prod volume) := (integrable_prod_iff' m.aestronglyMeasurable).2 ⟨.of_forall fun y=>(h y).1,by simpa only [norm_of_nonneg (p _),(h _).2] using k.1⟩
 exact ⟨i,(integral_prod_symm F i).trans (by simp only [(h _).2,k.2])⟩
end
lemma gp {p} (h:0<p) (c x):0<ga p c x := by unfold ga;/-> ⊢ 0 < √(p / π) * rexp (-p * (x - c) ^ 2) -/ positivity
lemma gpdf {p:ℝ} (h:0<p) (c):∃v:NNReal,v≠0 ∧ (v:ℝ)=1/(2*p) ∧ ga p c=ProbabilityTheory.gaussianPDFReal c v := by
 obtain ⟨v,e⟩:∃v:NNReal,(v:ℝ)=1/(2*p) := ⟨⟨_,by positivity⟩,rfl⟩
 refine ⟨v,by rw [←NNReal.coe_ne_zero,e];positivity,e,funext fun x=>?_⟩
 --> x : ℝ  ⊢ ga p c x = ProbabilityTheory.gaussianPDFReal c v x
 simp only [ga,ProbabilityTheory.gaussianPDFReal,e,←sqrt_inv]
 --> ⊢ √(p / π) * rexp (-p * (x - c) ^ 2) = √(2 * π * (1 / (2 * p)))⁻¹ * rexp (-(x - c) ^ 2 / (2 * (1 / (2 * p))))
 congr 2 <;> field_simp
lemma g0 {p} (h:0<p) (c):HI (ga p c) 1 := by
 obtain ⟨v,a,_,e⟩:=gpdf h c
 --> v : NNReal;  a : v ≠ 0;  left✝ : ↑v = 1 / (2 * p);  e : ga p c = ProbabilityTheory.gaussianPDFReal c v
 rw [e];/-> ⊢ HI (ProbabilityTheory.gaussianPDFReal c v) 1 -/ exact .of (ProbabilityTheory.integral_gaussianPDFReal_eq_one c a) one_ne_zero
open ProbabilityTheory in
lemma g2 {p} (h:0<p) (c a b):HI (fun x=>ga p c x*((x-a)*(x-b))) (1/(2*p)+(c-a)*(c-b)) := by
 obtain ⟨v,n,w,e⟩:=gpdf h c
 --> v : NNReal;  n : v ≠ 0;  w : ↑v = 1 / (2 * p);  e : ga p c = gaussianPDFReal c v
 have A:HI (fun x=>ga p c x*(x-c)^2) (1/(2*p)) := by
  refine .of ?_ (by positivity)
  --> ⊢ ∫ (x : ℝ), ga p c x * (x - c) ^ 2 = 1 / (2 * p)
  have t:=variance_fun_id_gaussianReal (μ:=c) (v:=v)
  --> t : Var[fun x => x; gaussianReal c v] = ↑v
  rw [variance_eq_integral (by fun_prop),integral_id_gaussianReal,integral_gaussianReal_eq_integral_smul n] at t
  --> t : ∫ (x : ℝ), gaussianPDFReal c v x • (x - c) ^ 2 = ↑v
  rw [e,←w];/-> ⊢ ∫ (x : ℝ), gaussianPDFReal c v x * (x - c) ^ 2 = ↑v -/ exact t
 have B:HI (fun x:ℝ=>x*exp (-p*x^2)) 0 := ⟨integrable_mul_exp_neg_mul_sq h,by
  --> ⊢ ∫ (x : ℝ), (fun x => x * rexp (-p * x ^ 2)) x = 0
  have t:=integral_neg_eq_self (fun x:ℝ=>x*exp (-p*x^2)) volume
  --> t : ∫ (x : ℝ), -x * rexp (-p * (-x) ^ 2) = ∫ (x : ℝ), x * rexp (-p * x ^ 2)
  simp only [neg_sq,neg_mul,integral_neg] at t ⊢;/-> t : -∫ (a : ℝ), a * rexp (-(p * a ^ 2)) = ∫ (x : ℝ), x * rexp (-(p * x ^ 2))  ⊢ ∫ (x : ℝ), x * rexp (-(p * x ^ 2)) = 0 -/ linarith⟩
 have C:HI (fun x:ℝ=>(x-c)*exp (-p*(x-c)^2)) 0 := ⟨B.1.comp_sub_right c,(integral_sub_right_eq_self _ c).trans B.2⟩
 exact ((A.add (C.m (√(p/π)*(2*c-a-b)))).add ((g0 h c).m ((c-a)*(c-b)))).c (fun x=>by unfold ga;ring) (by ring)
lemma gm {a b} (h:0<a) (k:0<b) (A B x):ga a A x*ga b B x=ga (red a b) A B*ga (a+b) ((a*A+b*B)/(a+b)) x := by
 unfold ga red
 --> ⊢ √(a / π) * rexp (-a * (x - A) ^ 2) * (√(b / π) * rexp (-b * (x - B) ^ 2)) = √(a * b / (a + b) / π) * rexp (-(a * b / (a + b)) * (B - A) ^ 2) * (√((a + b) / π) * rexp (-(a + b) * (x - (a * A + b * B) / (a + b)) ^ 2))
 rw [mul_mul_mul_comm,mul_mul_mul_comm _ (rexp _),←exp_add,←exp_add,←sqrt_mul (by positivity),←sqrt_mul (by positivity)]
 --> ⊢ √(a / π * (b / π)) * rexp (-a * (x - A) ^ 2 + -b * (x - B) ^ 2) = √(a * b / (a + b) / π * ((a + b) / π)) * rexp (-(a * b / (a + b)) * (B - A) ^ 2 + -(a + b) * (x - (a * A + b * B) / (a + b)) ^ 2)
 congr 2 <;> field_simp <;> ring
def G (p:ℝ) (c:Fin 3→ℝ) (x:Space) := ∏k,ga p (c k) (x k)
lemma Gp {p} (h:0<p) (c x):0<G p c x := prod_pos fun _ _=>gp h _ _
lemma HI.sp {f:(Fin 3→ℝ)→ℝ} {a} (h:HI f a):HI (fun x:Space=>f x) a := by
 have m:=EuclideanSpace.volume_preserving_symm_measurableEquiv_toLp (Fin 3)
 exact ⟨m.integrable_comp_of_integrable h.1,(m.integral_comp' f).trans h.2⟩
lemma G0 {p} (h:0<p) (c):HI (G p c) 1 := (HI.pi fun k=>g0 h (c k)).sp.c (fun _=>rfl) (by simp)
lemma GG {p q} (h:0<p) (k:0<q) (c) (d:Space):HI (fun x=>G p c x*G q d x) (G (red p q) c d) :=
 ((G0 (add_pos h k) fun i=>(p*c i+q*d i)/(p+q)).m (G (red p q) c d)).c (fun x=>by simp only [G,←prod_mul_distrib,gm h k]) (by simp)
lemma Ge (p) (c x:Space):G p c x=√(p/π)^3*exp (-p*‖c-x‖^2) := by
 rw [norm_sub_rev]
 --> ⊢ G p c.ofLp x = √(p / π) ^ 3 * rexp (-p * ‖x - c‖ ^ 2)
 simp only [G,ga,EuclideanSpace.real_norm_sq_eq,Fin.sum_univ_three,Fin.prod_univ_three,mul_add,exp_add,PiLp.sub_apply];/-> ⊢ √(p / π) * rexp (-p * (x.ofLp 0 - c.ofLp 0) ^ 2) * (√(p / π) * rexp (-p * (x.ofLp 1 - c.ofLp 1) ^ 2)) * (√(p / π) * rexp (-p * (x.ofLp 2 - c.ofLp 2) ^ 2)) = √(p / π) ^ 3 * (rexp (-p * (x.ofLp 0 - c.ofLp 0) ^ 2) * rexp (-p * (x.ofLp 1 - c.ofLp 1) ^ 2) * rexp (-p * (x.ofLp 2 - c.ofLp 2) ^ 2)) -/ ring
lemma sub1 {p:ℝ} (h:0<p) (R:ℝ):IntegrableOn (fun t=>p/√(p+t^2)^3*exp (-R*(t/√(p+t^2))^2)) (Set.Ioi 0) ∧ ∫t in Set.Ioi 0,p/√(p+t^2)^3*exp (-R*(t/√(p+t^2))^2)=boys 0 R := by
 have c:Continuous fun u:ℝ=>exp (-R*u^2) := by fun_prop
 have D:=fun u=>(c.integral_hasStrictDerivAt 0 u).hasDerivAt
 --> D : ∀ (u : ℝ), HasDerivAt (fun u => ∫ (x : ℝ) in 0..u, rexp (-R * x ^ 2)) (rexp (-R * u ^ 2)) u
 have d (t:ℝ):HasDerivAt (fun t=>t/√(p+t^2)) (p/√(p+t^2)^3) t := by
  have q:0<p+t^2 := by positivity
  refine ((hasDerivAt_id' t).div (((hasDerivAt_pow 2 t).const_add p).sqrt q.ne') (by positivity)).congr_deriv ?_
  --> ⊢ (1 * √(p + t ^ 2) - t * (↑2 * t ^ (2 - 1) / (2 * √(p + t ^ 2)))) / √(p + t ^ 2) ^ 2 = p / √(p + t ^ 2) ^ 3
  have:=sq_sqrt q.le
  --> this : √(p + t ^ 2) ^ 2 = p + t ^ 2
  norm_num;field_simp;/-> ⊢ √(p + t ^ 2) ^ 2 - t ^ 2 = p -/ linarith
 have l:Tendsto (fun t=>t/√(p+t^2)) atTop (𝓝 1) := by
  have:=((((tendsto_pow_atTop (α:=ℝ) two_ne_zero).const_div_atTop p).add_const 1).sqrt).inv₀ (by simp)
  --> this : Tendsto (fun x => (√(p / x ^ 2 + 1))⁻¹) atTop (𝓝 (√(0 + 1))⁻¹)
  simp only [zero_add,sqrt_one,inv_one] at this
  --> this : Tendsto (fun x => (√(p / x ^ 2 + 1))⁻¹) atTop (𝓝 1)
  apply this.congr'
  --> ⊢ (fun x => (√(p / x ^ 2 + 1))⁻¹) =ᶠ[atTop] fun t => t / √(p + t ^ 2)
  filter_upwards [eventually_gt_atTop 0] with t q
  --> t : ℝ;  q : 0 < t  ⊢ (√(p / t ^ 2 + 1))⁻¹ = t / √(p + t ^ 2)
  rw [div_add_one (by positivity),sqrt_div (by positivity),sqrt_sq q.le,inv_div]
 have e:=fun t (_:t∈Set.Ici (0:ℝ))=>((D _).comp t (d t)).congr_deriv (mul_comm _ _)
 --> e : ∀ t ∈ Set.Ici 0, HasDerivAt ((fun u => ∫ (x : ℝ) in 0..u, rexp (-R * x ^ 2)) ∘ fun t => t / √(p + t ^ 2)) (p / √(p + t ^ 2) ^ 3 * rexp (-R * (t / √(p + t ^ 2)) ^ 2)) t
 have L:=(D 1).continuousAt.tendsto.comp l
 --> L : Tendsto ((fun u => ∫ (x : ℝ) in 0..u, rexp (-R * x ^ 2)) ∘ fun t => t / √(p + t ^ 2)) atTop (𝓝 (∫ (x : ℝ) in 0..1, rexp (-R * x ^ 2)))
 refine ⟨integrableOn_Ioi_deriv_of_nonneg' e (fun _ _=>by positivity) L,?_⟩
 --> ⊢ ∫ (t : ℝ) in Set.Ioi 0, p / √(p + t ^ 2) ^ 3 * rexp (-R * (t / √(p + t ^ 2)) ^ 2) = boys 0 R
 rw [integral_Ioi_of_hasDerivAt_of_nonneg' e (fun _ _=>by positivity) L];/-> ⊢ (∫ (x : ℝ) in 0..1, rexp (-R * x ^ 2)) - ((fun u => ∫ (x : ℝ) in 0..u, rexp (-R * x ^ 2)) ∘ fun t => t / √(p + t ^ 2)) 0 = boys 0 R -/ simp [boys]
lemma cou {f:X→ℝ} {u v:X→Space} {p} {c d:Space} (h:0<p) (m:Continuous f) (mu:Continuous u) (mv:Continuous v) (n:∀x,0<f x)
 (H:∀q,0<q→HI (fun x=>f x*G q (v x) (u x)) (G (red p q) c d)):HI (fun x=>f x/‖u x-v x‖) (bo p (‖c-d‖^2)) := by
 let F (x:X) (t:ℝ):=f x*exp (-‖u x-v x‖^2*t^2)
 have A (t:ℝ) (k:0<t):HI (F · t) (√p*(p/√(p+t^2)^3*exp (-(p*‖c-d‖^2)*(t/√(p+t^2))^2))) := by
  refine ((H (t^2) (by positivity)).m ((√π/t)^3)).c (fun x=>?_) ?_
  --> x : X  ⊢ F x t = (√π / t) ^ 3 * (f x * G (t ^ 2) (v x).ofLp (u x))
  · rw [Ge,sqrt_div' _ pi_pos.le,sqrt_sq k.le,norm_sub_rev];simp only [F];/-> ⊢ f x * rexp (-‖u x - v x‖ ^ 2 * t ^ 2) = (√π / t) ^ 3 * (f x * ((t / √π) ^ 3 * rexp (-t ^ 2 * ‖u x - v x‖ ^ 2))) -/ field_simp
  --> ⊢ √p * … = (√π / t) ^ 3 * G (red p (t ^ 2)) c.ofLp d
  · rw [Ge,red,sqrt_div' _ pi_pos.le,sqrt_div (by positivity),sqrt_mul h.le,sqrt_sq k.le,div_pow t,sq_sqrt (by positivity)]
    --> ⊢ √p * (p / √(p + t ^ 2) ^ 3 * rexp (-(p * ‖c - d‖ ^ 2) * (t ^ 2 / (p + t ^ 2)))) = (√π / t) ^ 3 * ((√p * t / √(p + t ^ 2) / √π) ^ 3 * rexp (-(p * t ^ 2 / (p + t ^ 2)) * ‖c - d‖ ^ 2))
    field_simp;/-> ⊢ p = √p ^ 2 -/ rw [sq_sqrt h.le]
 have S:=sub1 h (p*‖c-d‖^2)
 --> S : IntegrableOn (fun t => p / √(p + t ^ 2) ^ 3 * rexp (-(p * ‖c - d‖ ^ 2) * (t / √(p + t ^ 2)) ^ 2)) (Set.Ioi 0) volume ∧ ∫ (t : ℝ) in Set.Ioi 0, p / √(p + t ^ 2) ^ 3 * rexp (-(p * ‖c - d‖ ^ 2) * (t / √(p + t ^ 2)) ^ 2) = boys 0 (p * ‖c - d‖ ^ 2)
 have M:=ae_restrict_mem (μ:=volume) (measurableSet_Ioi (a:=(0:ℝ)))
 --> M : ∀ᵐ (x : ℝ) ∂volume.restrict (Set.Ioi 0), x ∈ Set.Ioi 0
 have I:Integrable (Function.uncurry F) (volume.prod (volume.restrict (Set.Ioi 0))) := by
  refine (integrable_prod_iff' (Continuous.aestronglyMeasurable (by unfold F;fun_prop))).2 ⟨M.mono fun t k=>(A t k).1,(S.1.const_mul √p).congr (M.mono fun t k=>?_)⟩
  --> t : ℝ;  k : t ∈ Set.Ioi 0
  --> ⊢ (fun x => √p * (p / √(p + x ^ 2) ^ 3 * rexp (-(p * ‖c - d‖ ^ 2) * (x / √(p + x ^ 2)) ^ 2))) t = (fun y => ∫ (x : X), ‖Function.uncurry F (x, y)‖) t
  refine (A t k).2.symm.trans (integral_congr_ae (.of_forall fun x=>(norm_of_nonneg (mul_pos (n x) (exp_pos _)).le).symm))
 have J:HI (fun x=>∫t in Set.Ioi 0,F x t) (√p*boys 0 (p*‖c-d‖^2)) := ⟨I.integral_prod_left,by
  --> ⊢ ∫ (x : X), (fun x => ∫ (t : ℝ) in Set.Ioi 0, F x t) x = √p * boys 0 (p * ‖c - d‖ ^ 2)
  rw [integral_integral_swap I,integral_congr_ae (M.mono fun t k=>(A t k).2),integral_const_mul,S.2]⟩
 refine (J.m (2/√π)).c (fun x=>?_) rfl
 --> x : X  ⊢ f x / ‖u x - v x‖ = 2 / √π * ∫ (t : ℝ) in Set.Ioi 0, F x t
 simp only [F];rw [integral_const_mul,integral_gaussian_Ioi,sqrt_div pi_pos.le,sqrt_sq (norm_nonneg _)];/-> ⊢ f x / ‖u x - v x‖ = 2 / √π * (f x * (√π / ‖u x - v x‖ / 2)) -/ field_simp
section
variable {p:Fin 5→ℝ} (h:∀i,0<p i) (c:X)
include h
lemma c1 (i) (d:Space):HI (fun x:X=>(∏j,G (p j) (c j) (x j))/‖x i-d‖) (bo (p i) (‖c i-d‖^2)) :=
 cou (h i) (by unfold G ga;fun_prop) (by fun_prop) (by fun_prop) (fun x=>prod_pos fun j _=>Gp (h j) _ _) fun q k=>HI.one (fun j=>G0 (h j) (c j)) i (GG (h i) k _ d)
lemma c2 (i j) (e:j≠i):HI (fun x:X=>(∏j,G (p j) (c j) (x j))/‖x i-x j‖) (bo (red (p i) (p j)) (‖c j-c i‖^2)) := by
 have a:=h i;have b:=h j
 --> a : 0 < p i;  b : 0 < p j
 refine cou (by unfold red;positivity) (by unfold G ga;fun_prop) (by fun_prop) (by fun_prop) (fun x=>prod_pos fun j _=>Gp (h j) _ _) fun q k=>?_
 --> q : ℝ;  k : 0 < q
 --> ⊢ HI (fun x => (∏ j, G (p j) (c j).ofLp (x j)) * G q (x j).ofLp (x i)) (G (red (red (p i) (p j)) q) (c j).ofLp (c i))
 obtain ⟨j,rfl⟩:=Fin.exists_succAbove_eq e
 --> j : Fin 4;  e : i.succAbove j ≠ i;  b : 0 < p (i.succAbove j)
 --> ⊢ HI (fun x => (∏ j, G (p j) (c j).ofLp (x j)) * G q (x (i.succAbove j)).ofLp (x i)) (G (red (red (p i) (p (i.succAbove j))) q) (c (i.succAbove j)).ofLp (c i))
 have r:0<red (p i) q := by unfold red;/-> ⊢ 0 < p i * q / (p i + q) -/ positivity
 have A:=HI.one (fun l=>G0 (h (i.succAbove l)) (c (i.succAbove l))) j (GG b r _ (c i))
 --> A : HI (fun x => (∏ j, G (p (i.succAbove j)) (c (i.succAbove j)).ofLp (x j)) * G (red (p i) q) (c i).ofLp (x j)) (G (red (p (i.succAbove j)) (red (p i) q)) (c (i.succAbove j)).ofLp (c i))
 have B:=HI.fub (F:=fun z:Space×(Fin 4→Space)=>(∏l,G (p (i.succAbove l)) (c (i.succAbove l)) (z.2 l))*(G (p i) (c i) z.1*G q (z.2 j) z.1))
  (by unfold G ga;fun_prop) (fun z=>(mul_pos (prod_pos fun j _=>Gp (h _) _ _) (mul_pos (Gp a _ _) (Gp k _ _))).le)
  (fun y=>((GG a k (c i) (y j)).m (∏l,G (p (i.succAbove l)) (c (i.succAbove l)) (y l))).c (fun _=>rfl) rfl) A
 --> B : HI (fun z => (∏ l, G (p (i.succAbove l)) (c (i.succAbove l)).ofLp (z.2 l)) * (G (p i) (c i).ofLp z.1 * G q (z.2 j).ofLp z.1)) (G (red (p (i.succAbove j)) (red (p i) q)) (c (i.succAbove j)).ofLp (c i))
 have m:=volume_preserving_piFinSuccAbove (fun _:Fin 5=>Space) i
 --> m : MeasurePreserving (⇑(MeasurableEquiv.piFinSuccAbove (fun x => Space) i)) volume volume
 refine HI.c ⟨m.integrable_comp_of_integrable B.1,(m.integral_comp' _).trans B.2⟩ (fun x=>?_) ?_
 --> x : X
 --> ⊢ … = ((fun z => (∏ l, G (p (i.succAbove l)) (c (i.succAbove l)).ofLp (z.2 l)) * (G (p i) (c i).ofLp z.1 * G q (z.2 j).ofLp z.1)) ∘ ⇑(MeasurableEquiv.piFinSuccAbove (fun x => Space) i)) x
 · rw [Fin.prod_univ_succAbove _ i];simp [Fin.removeNth];/-> ⊢ (G (p i) (c i).ofLp (x i) * ∏ x_1, G (p (i.succAbove x_1)) (c (i.succAbove x_1)).ofLp (x (i.succAbove x_1))) * G q (x (i.succAbove j)).ofLp (x i) = (∏ x_1, G (p (i.succAbove x_1)) (c (i.succAbove x_1)).ofLp (x (i.succAbove x_1))) * (G (p i) (c i).ofLp (x i) * G q (x (i.succAbove j)).ofLp (x i)) -/ ring
 --> ⊢ G … (c (i.succAbove j)).ofLp (c i) = G (red (p (i.succAbove j)) (red (p i) q)) (c (i.succAbove j)).ofLp (c i)
 · congr 1;unfold red;field_simp;/-> ⊢ p (i.succAbove j) * (p i + q) + p i * q = p i * p (i.succAbove j) + (p i + p (i.succAbove j)) * q -/ ring
end
def ev (i:Fin 5) (k:Fin 3):X := Pi.single i (EuclideanSpace.single k 1)
lemma ap (a):0<al a := by unfold al;/-> ⊢ 0 < max 1e-3 (ex a) -/ positivity
lemma app (a b):0<al a+al b := add_pos (ap a) (ap b)
def ph (t:ℕ) (x:X) := co t*∏i:Fin 5,∏k:Fin 3,ga (al (ix t i)) (ce (ix t i) k) (x i k)
@[fun_prop] lemma phs (t):ContDiff ℝ (⊤:ℕ∞) (ph t) := by unfold ph ga;/-> ⊢ ContDiff ℝ ↑⊤ fun x => co t * ∏ i, ∏ k, √(al (ix t ↑i) / π) * rexp (-al (ix t ↑i) * ((x i).ofLp k - ce (ix t ↑i) ↑k) ^ 2) -/ fun_prop
lemma phd (t x i k):fderiv ℝ (ph t) x (ev i k)= -2*al (ix t i)*(x i k-ce (ix t i) k)*ph t x := by
 refine (((phs t).differentiable (by simp) x).hasFDerivAt.hasLineDerivAt (ev i k)).unique ?_
 --> ⊢ HasLineDerivAt ℝ (ph t) (-2 * al (ix t ↑i) * ((x i).ofLp k - ce (ix t ↑i) ↑k) * ph t x) x (ev i k)
 simp only [HasLineDerivAt,ph,ga,prod_mul_distrib,←exp_sum]
 --> ⊢ HasDerivAt (fun t_1 => co t * ((∏ x, ∏ x_1, √(al (ix t ↑x) / π)) * rexp (∑ x_1, ∑ x_2, -al (ix t ↑x_1) * (((x + t_1 • ev i k) x_1).ofLp x_2 - ce (ix t ↑x_1) ↑x_2) ^ 2))) (… * (co t * ((∏ x, ∏ x_1, √(al (ix t ↑x) / π)) * rexp (∑ x_1, ∑ x_2, -al (ix t ↑x_1) * ((x x_1).ofLp x_2 - ce (ix t ↑x_1) ↑x_2) ^ 2)))) 0
 have:=HasDerivAt.fun_sum (u:=univ) fun (j:Fin 5) _=>HasDerivAt.fun_sum (u:=univ) fun (l:Fin 3) _=>((((hasDerivAt_mul_const (x:=(0:ℝ)) (ev i k j l)).const_add (x j l)).sub_const (ce (ix t j) l)).fun_pow 2).const_mul (-al (ix t j))
 --> this : HasDerivAt (fun y => ∑ i_1, ∑ i_2, -al (ix t ↑i_1) * ((x i_1).ofLp i_2 + y * (ev i k i_1).ofLp i_2 - ce (ix t ↑i_1) ↑i_2) ^ 2) (∑ i_1, ∑ i_2, -al (ix t ↑i_1) * (↑2 * ((x i_1).ofLp i_2 + 0 * (ev i k i_1).ofLp i_2 - ce (ix t ↑i_1) ↑i_2) ^ (2 - 1) * (ev i k i_1).ofLp i_2)) 0
 have:=this.congr_deriv (g':= -2*al (ix t i)*(x i k-ce (ix t i) k)) (by
  --> ⊢ ∑ i_1, ∑ i_2, -al (ix t ↑i_1) * (↑2 * ((x i_1).ofLp i_2 + 0 * (ev i k i_1).ofLp i_2 - ce (ix t ↑i_1) ↑i_2) ^ (2 - 1) * (ev i k i_1).ofLp i_2) = …
  rw [Fintype.sum_eq_single i (by intro j h;simp [ev,h])];simp [ev];/-> ⊢ al (ix t ↑i) * (2 * ((x i).ofLp k - ce (ix t ↑i) ↑k)) = 2 * al (ix t ↑i) * ((x i).ofLp k - ce (ix t ↑i) ↑k) -/ ring)
 --> this : HasDerivAt … (-2 * al (ix t ↑i) * ((x i).ofLp k - ce (ix t ↑i) ↑k)) 0
 refine ((this.exp.const_mul _).const_mul _).congr_deriv ?_
 --> ⊢ co t * ((∏ x, ∏ x_1, √(al (ix t ↑x) / π)) * (rexp (∑ i_1, ∑ i_2, -al (ix t ↑i_1) * ((x i_1).ofLp i_2 + 0 * (ev i k i_1).ofLp i_2 - ce (ix t ↑i_1) ↑i_2) ^ 2) * (-2 * al (ix t ↑i) * ((x i).ofLp k - ce (ix t ↑i) ↑k)))) = … * …
 simp only [zero_mul,add_zero];/-> ⊢ co t * ((∏ x, ∏ x_1, √(al (ix t ↑x) / π)) * (… * (-2 * al (ix t ↑i) * ((x i).ofLp k - ce (ix t ↑i) ↑k)))) = -2 * al (ix t ↑i) * ((x i).ofLp k - ce (ix t ↑i) ↑k) * (co t * ((∏ x, ∏ x_1, √(al (ix t ↑x) / π)) * rexp (∑ x_1, ∑ x_2, -al (ix t ↑x_1) * ((x x_1).ofLp x_2 - ce (ix t ↑x_1) ↑x_2) ^ 2))) -/ ring
def cm (s t:ℕ):X := fun i=>WithLp.toLp 2 fun k=>mid (ix s i) (ix t i) k
lemma pp (s t x):ph s x*ph t x=SS s t*∏i:Fin 5,G (al (ix s i)+al (ix t i)) (cm s t i) (x i) := by
 unfold ph SS
 --> ⊢ (co s * ∏ i, ∏ k, ga (al (ix s ↑i)) (ce (ix s ↑i) ↑k) ((x i).ofLp k)) * (co t * ∏ i, ∏ k, ga (al (ix t ↑i)) (ce (ix t ↑i) ↑k) ((x i).ofLp k)) = (co s * co t * ∏ i ∈ range 5, ov (ix s i) (ix t i)) * …
 rw [mul_mul_mul_comm,mul_assoc (co s*co t)]
 --> ⊢ co s * co t * ((∏ i, …) * …) = co s * co t * ((∏ i ∈ range 5, ov (ix s i) (ix t i)) * …)
 simp only [ov,prod_range,G,←prod_mul_distrib,gm (ap _) (ap _),cm,mid]
lemma pS (s t):HI (fun x=>ph s x*ph t x) (SS s t) :=
 ((HI.pi fun i:Fin 5=>G0 (app (ix s i) (ix t i)) (cm s t i)).m _).c (pp s t) (by simp)
lemma pK (s t):HI (fun x=>∑i,∑k,fderiv ℝ (ph s) x (ev i k)*fderiv ℝ (ph t) x (ev i k)/2) (SS s t*∑i:Fin 5,ki (ix s i) (ix t i)) := by
 simp only [ki,sum_range,mul_sum]
 --> ⊢ HI … (∑ x, ∑ i, SS s t * (2 * al (ix s ↑x) * al (ix t ↑x) * (1 / (2 * (al (ix s ↑x) + al (ix t ↑x))) + (mid (ix s ↑x) (ix t ↑x) ↑i - ce (ix s ↑x) ↑i) * (mid (ix s ↑x) (ix t ↑x) ↑i - ce (ix t ↑x) ↑i))))
 refine .sum _ fun i _=>.sum _ fun k _=>?_
 --> i : Fin 5;  x✝¹ : i ∈ univ;  k : Fin 3;  x✝ : k ∈ univ
 --> ⊢ HI (fun x => …) (SS s t * (2 * al (ix s ↑i) * al (ix t ↑i) * (1 / (2 * (al (ix s ↑i) + al (ix t ↑i))) + (mid (ix s ↑i) (ix t ↑i) ↑k - ce (ix s ↑i) ↑k) * (mid (ix s ↑i) (ix t ↑i) ↑k - ce (ix t ↑i) ↑k))))
 have a:=app (ix s i) (ix t i)
 --> a : 0 < al (ix s ↑i) + al (ix t ↑i)
 have A:=(HI.one (fun l=>g0 a (cm s t i l)) k (g2 a _ (ce (ix s i) k) (ce (ix t i) k))).sp
 --> A : HI (fun x => (∏ j, ga (al (ix s ↑i) + al (ix t ↑i)) ((cm s t i).ofLp j) (x.ofLp j)) * ((x.ofLp k - ce (ix s ↑i) ↑k) * (x.ofLp k - ce (ix t ↑i) ↑k))) (1 / (2 * (al (ix s ↑i) + al (ix t ↑i))) + ((cm s t i).ofLp k - ce (ix s ↑i) ↑k) * ((cm s t i).ofLp k - ce (ix t ↑i) ↑k))
 refine ((HI.one (fun i:Fin 5=>G0 (app (ix s i) (ix t i)) (cm s t i)) i A).m (SS s t*2*al (ix s i)*al (ix t i))).c (fun x=>?_) (by simp only [cm];/-> ⊢ SS s t * … = SS s t * 2 * al (ix s ↑i) * al (ix t ↑i) * (1 / (2 * (al (ix s ↑i) + al (ix t ↑i))) + (mid (ix s ↑i) (ix t ↑i) ↑k - ce (ix s ↑i) ↑k) * (mid (ix s ↑i) (ix t ↑i) ↑k - ce (ix t ↑i) ↑k)) -/ ring)
 --> x : Fin 5 → Space
 --> ⊢ … = SS s t * 2 * al (ix s ↑i) * al (ix t ↑i) * ((∏ j, G (al (ix s ↑j) + al (ix t ↑j)) (cm s t j).ofLp (x j)) * (((x i).ofLp k - ce (ix s ↑i) ↑k) * ((x i).ofLp k - ce (ix t ↑i) ↑k)))
 rw [phd,phd];/-> ⊢ -2 * al (ix s ↑i) * ((x i).ofLp k - ce (ix s ↑i) ↑k) * ph s x * (-2 * al (ix t ↑i) * ((x i).ofLp k - ce (ix t ↑i) ↑k) * ph t x) / 2 = … -/ linear_combination 2*al (ix s i)*al (ix t i)*(x i k-ce (ix s i) k)*(x i k-ce (ix t i) k)*pp s t x
lemma pV (s t):HI (fun x=>coulomb nuclei x*(ph s x*ph t x)) (SS s t*(HH s t-∑i:Fin 5,ki (ix s i) (ix t i))) := by
 rw [HH,sum_range,add_sub_cancel_left,sum_range,mul_sum]
 --> ⊢ HI … (∑ i, SS s t * (∑ j ∈ range ↑i, ee (ix s ↑i) (ix t ↑i) (ix s j) (ix t j) - att (ix s ↑i) (ix t ↑i)))
 simp only [coulomb,sum_mul,pp]
 --> ⊢ HI (fun x => ∑ i, (∑ j < i, 1 / ‖x i - x j‖ - (List.map (fun n => n.1 / ‖x i - n.2‖) nuclei).sum) * (SS s t * ∏ x_1, G (al (ix s ↑x_1) + al (ix t ↑x_1)) (cm s t x_1).ofLp (x x_1))) …
 refine .sum _ fun i _=>?_
 --> i : Fin 5;  x✝ : i ∈ univ  ⊢ HI (fun x => …) (SS s t * …)
 have a:=fun i:Fin 5=>app (ix s i) (ix t i)
 --> a : ∀ (i : Fin 5), 0 < al (ix s ↑i) + al (ix t ↑i)
 have b:=c1 a (cm s t) i
 --> b : ∀ (d : Space), HI (fun x => (∏ j, G (al (ix s ↑j) + al (ix t ↑j)) (cm s t j).ofLp (x j)) / ‖x i - d‖) (bo (al (ix s ↑i) + al (ix t ↑i)) (‖cm s t i - d‖ ^ 2))
 refine (((HI.sum (Iio i) fun j m=>c2 a (cm s t) i j (mem_Iio.1 m).ne).sub (((((b !₂[0.286,0.973,0]).m 5).add (b !₂[-1.444,0.214,0])).add (b !₂[-0.65,-1.747,0])).add (b !₂[0.665,-3.333,0]))).m (SS s t)).c (fun x=>?_) ?_
 --> x : X  ⊢ (long)
 · simp only [nuclei,List.map,List.sum_cons,List.sum_nil,div_eq_mul_inv,←mul_sum];ring
 · congr 2
   --> ⊢ … = ∑ i_1 < i, bo (red (al (ix s ↑i) + al (ix t ↑i)) (al (ix s ↑i_1) + al (ix t ↑i_1))) (‖cm s t i_1 - cm s t i‖ ^ 2)
   · rw [←Nat.Iio_eq_range,←Fin.map_valEmbedding_Iio,sum_map]
     --> ⊢ ∑ x < i, ee (ix s ↑i) (ix t ↑i) (ix s (Fin.valEmbedding x)) (ix t (Fin.valEmbedding x)) = …
     simp [ee,EuclideanSpace.real_norm_sq_eq,cm,sum_range]
   --> ⊢ att (ix s ↑i) (ix t ↑i) = 5 * bo (al (ix s ↑i) + al (ix t ↑i)) (‖cm s t i - !₂[0.286, 0.973, 0]‖ ^ 2) + bo (al (ix s ↑i) + al (ix t ↑i)) (‖cm s t i - !₂[-1.444, 0.214, 0]‖ ^ 2) + bo (al (ix s ↑i) + al (ix t ↑i)) (‖cm s t i - !₂[-0.65, -1.747, 0]‖ ^ 2) + bo (al (ix s ↑i) + al (ix t ↑i)) (‖cm s t i - !₂[0.665, -3.333, 0]‖ ^ 2)
   · simp [att,nu,EuclideanSpace.real_norm_sq_eq,cm,Fin.sum_univ_three]
def ps (n:ℕ) (x:X):=∑t∈range n,ph t x
lemma pss (n):ContDiff ℝ (⊤:ℕ∞) (ps n) := by unfold ps;/-> ⊢ ContDiff ℝ ↑⊤ fun x => ∑ t ∈ range n, ph t x -/ fun_prop
def K (f:X→ℝ) (x:X):=∑i,∑k,fderiv ℝ f x (ev i k)^2/2
lemma trial (n):Integrable (fun x=>ps n x^2) ∧ Integrable (K (ps n)) ∧ HI (fun x=>K (ps n) x+(coulomb nuclei x+eu)*ps n x^2) (∑s∈range n,∑t∈range n,SS s t*(HH s t+eu)) := by
 have e (x):ps n x^2=∑s∈range n,∑t∈range n,ph s x*ph t x := by rw [sq,ps,sum_mul_sum]
 have A:=(HI.sum (range n) fun s _=>HI.sum (range n) fun t _=>pS s t).c e rfl
 --> A : HI (fun x => ps n x ^ 2) (∑ i ∈ range n, ∑ i_1 ∈ range n, SS i i_1)
 have B:=(HI.sum (range n) fun s _=>HI.sum (range n) fun t _=>pK s t).c (g:=K (ps n)) (fun x=>by
  --> x : X
  --> ⊢ K (ps n) x = ∑ i ∈ range n, ∑ i_1 ∈ range n, ∑ i_2, ∑ k, (fderiv ℝ (ph i) x) (ev i_2 k) * (fderiv ℝ (ph i_1) x) (ev i_2 k) / 2
  unfold K ps
  --> ⊢ ∑ i, ∑ k, (fderiv ℝ (fun x => ∑ t ∈ range n, ph t x) x) (ev i k) ^ 2 / 2 = …
  rw [fderiv_fun_sum fun t _=>(phs t).differentiable (by simp) x]
  --> ⊢ ∑ i, ∑ k, (∑ i ∈ range n, fderiv ℝ (ph i) x) (ev i k) ^ 2 / 2 = …
  simp only [ContinuousLinearMap.sum_apply,sq,sum_mul_sum,sum_div]
  --> ⊢ ∑ x_1, ∑ x_2, ∑ x_3 ∈ range n, ∑ i ∈ range n, (fderiv ℝ (ph x_3) x) (ev x_1 x_2) * (fderiv ℝ (ph i) x) (ev x_1 x_2) / 2 = …
  simp only [sum_comm (s:=(univ:Finset (Fin _))) (t:=range n)]) rfl
 --> B : HI (K (ps n)) (∑ i ∈ range n, ∑ i_1 ∈ range n, SS i i_1 * ∑ i_2, ki (ix i ↑i_2) (ix i_1 ↑i_2))
 have C:=HI.sum (range n) fun s _=>HI.sum (range n) fun t _=>pV s t
 --> C : HI (fun x => ∑ i ∈ range n, ∑ i_1 ∈ range n, coulomb nuclei x * (ph i x * ph i_1 x)) (∑ i ∈ range n, ∑ i_1 ∈ range n, SS i i_1 * (HH i i_1 - ∑ i_2, ki (ix i ↑i_2) (ix i_1 ↑i_2)))
 refine ⟨A.1,B.1,((B.add C).add (A.m eu)).c (fun x=>by simp only [e,←mul_sum];ring) ?_⟩
 --> ⊢ ∑ s ∈ range n, … = ∑ i ∈ range n, ∑ i_1 ∈ range n, SS i i_1 * ∑ i_2, ki (ix i ↑i_2) (ix i_1 ↑i_2) + ∑ i ∈ range n, ∑ i_1 ∈ range n, SS i i_1 * (HH i i_1 - ∑ i_2, ki (ix i ↑i_2) (ix i_1 ↑i_2)) + eu * ∑ i ∈ range n, ∑ i_1 ∈ range n, SS i i_1
 simp only [mul_sum (range n),←sum_add_distrib]
 --> ⊢ … = ∑ x ∈ range n, ∑ x_1 ∈ range n, (SS x x_1 * ∑ i, ki (ix x ↑i) (ix x_1 ↑i) + SS x x_1 * (HH x x_1 - ∑ i, ki (ix x ↑i) (ix x_1 ↑i)) + eu * SS x x_1)
 exact sum_congr rfl fun _ _=>sum_congr rfl fun _ _=>by ring
lemma cut {f V:X→ℝ} (s:ContDiff ℝ (⊤:ℕ∞) f) (P:Pauli 3 f) (a:Integrable fun x=>f x^2) (b:Integrable (K f)) {v} (c:HI (fun x=>K f x+V x*f x^2) v) (n:v<0):∃g:X→ℝ,ContDiff ℝ (⊤:ℕ∞) g ∧ HasCompactSupport g ∧ Pauli 3 g ∧ ∫x,K g x+V x*g x^2<0 := by
 let B:ContDiffBump (0:Space):=⟨1,2,by norm_num,by norm_num⟩
 let w (x:X):=∏i,B (x i)
 have ws:ContDiff ℝ (⊤:ℕ∞) w := contDiff_prod fun i _=>B.contDiff.comp (by fun_prop)
 have wc:HasCompactSupport w := .intro (isCompact_univ_pi fun _=>B.hasCompactSupport) fun x h=>by
  --> x : X;  h : x ∉ Set.univ.pi fun x => tsupport ↑B  ⊢ w x = 0
  simp only [Set.mem_univ_pi,not_forall] at h
  --> h : ∃ x_1, x x_1 ∉ tsupport ↑B
  obtain ⟨i,h⟩:=h;/-> i : Fin 5;  h : x i ∉ tsupport ↑B -/ exact prod_eq_zero (mem_univ i) (image_eq_zero_of_notMem_tsupport h)
 have w0:w 0=1 := prod_eq_one fun i _=>B.one_of_mem_closedBall (by simp [B])
 have wp (t:ℝ) (x:X) (i j):w (t•(x∘Equiv.swap i j))=w (t•x) := Equiv.prod_comp (Equiv.swap i j) fun l=>B (t•x l)
 clear_value w
 have w1:=ws.continuous;have w2:=ws.continuous_fderiv (by simp)
 --> w1 : Continuous w;  w2 : Continuous (fderiv ℝ w)
 have f1:=s.continuous;have f2:=s.continuous_fderiv (by simp)
 --> f1 : Continuous f;  f2 : Continuous (fderiv ℝ f)
 obtain ⟨C,hC⟩:=wc.exists_bound_of_continuous w1
 --> C : ℝ;  hC : ∀ (x : X), ‖w x‖ ≤ C
 choose D hD using fun i k=>(wc.fderiv_apply ℝ (ev i k)).exists_bound_of_continuous (by fun_prop)
 --> D : Fin 5 → Fin 3 → ℝ;  hD : ∀ (i : Fin 5) (k : Fin 3) (x : X), ‖(fderiv ℝ w x) (ev i k)‖ ≤ D i k
 have I:Integrable fun x=>V x*f x^2 := (c.1.sub b).congr (.of_forall fun x=>by simp)
 let F (t:ℝ) (x:X):=(∑i,∑k,(w (t•x)*fderiv ℝ f x (ev i k)+f x*(t*fderiv ℝ w (t•x) (ev i k)))^2/2)+w (t•x)^2*(V x*f x^2)
 have q {x y:ℝ} (h:‖x‖≤y):x^2≤y^2 := sq_le_sq' (abs_le.1 h).1 (abs_le.1 h).2
 have T:ContinuousAt (fun t=>∫x,F t x) 0 := by
  refine continuousAt_of_dominated (bound:=fun x=>(C^2*K f x+(∑i,∑k,D i k^2)*f x^2+C^2*K f x)+C^2*‖V x*f x^2‖) (.of_forall fun t=>?_) ?_ ((((b.const_mul _).add (a.const_mul _)).add (b.const_mul _)).add (I.norm.const_mul _)) (.of_forall fun x=>by unfold F;/-> x : X  ⊢ ContinuousAt (fun x_1 => ∑ i, ∑ k, (w (x_1 • x) * (fderiv ℝ f x) (ev i k) + f x * (x_1 * (fderiv ℝ w (x_1 • x)) (ev i k))) ^ 2 / 2 + w (x_1 • x) ^ 2 * (V x * f x ^ 2)) 0 -/ fun_prop)
  --> t : ℝ  ⊢ AEStronglyMeasurable (F t) volume
  · exact (Continuous.aestronglyMeasurable (by fun_prop)).add ((Continuous.aestronglyMeasurable (by fun_prop)).mul I.1)
  --> ⊢ ∀ᶠ (x : ℝ) in 𝓝 0, ∀ᵐ (a : X), ‖F x a‖ ≤ C ^ 2 * K f a + (∑ i, ∑ k, D i k ^ 2) * f a ^ 2 + C ^ 2 * K f a + C ^ 2 * ‖V a * f a ^ 2‖
  filter_upwards [Metric.closedBall_mem_nhds (0:ℝ) one_pos] with t h
  --> t : ℝ;  h : t ∈ Metric.closedBall 0 1  ⊢ ∀ᵐ (a : X), ‖F t a‖ ≤ …
  refine .of_forall fun x=>norm_add_le_of_le ?_ ?_
  --> x : X
  --> ⊢ ‖∑ i, ∑ k, (w (t • x) * (fderiv ℝ f x) (ev i k) + f x * (t * (fderiv ℝ w (t • x)) (ev i k))) ^ 2 / 2‖ ≤ C ^ 2 * K f x + (∑ i, ∑ k, D i k ^ 2) * f x ^ 2 + C ^ 2 * K f x
  · rw [norm_of_nonneg (by positivity)]
    --> ⊢ ∑ i, ∑ k, (w (t • x) * (fderiv ℝ f x) (ev i k) + f x * (t * (fderiv ℝ w (t • x)) (ev i k))) ^ 2 / 2 ≤ C ^ 2 * K f x + (∑ i, ∑ k, D i k ^ 2) * f x ^ 2 + C ^ 2 * K f x
    simp only [K,mul_sum,sum_mul,←sum_add_distrib]
    --> ⊢ … ≤ ∑ x_1, ∑ x_2, (C ^ 2 * ((fderiv ℝ f x) (ev x_1 x_2) ^ 2 / 2) + D x_1 x_2 ^ 2 * f x ^ 2 + C ^ 2 * ((fderiv ℝ f x) (ev x_1 x_2) ^ 2 / 2))
    refine sum_le_sum fun i _=>sum_le_sum fun k _=>?_
    --> i : Fin 5;  x✝¹ : i ∈ univ;  k : Fin 3;  x✝ : k ∈ univ
    --> ⊢ … ≤ C ^ 2 * ((fderiv ℝ f x) (ev i k) ^ 2 / 2) + D i k ^ 2 * f x ^ 2 + C ^ 2 * ((fderiv ℝ f x) (ev i k) ^ 2 / 2)
    have u:=mul_le_mul_of_nonneg_right (q (hC (t•x))) (sq_nonneg (fderiv ℝ f x (ev i k)))
    --> u : w (t • x) ^ 2 * (fderiv ℝ f x) (ev i k) ^ 2 ≤ C ^ 2 * (fderiv ℝ f x) (ev i k) ^ 2
    have v:=mul_le_mul_of_nonneg_right (q (norm_mul_le_of_le (mem_closedBall_zero_iff.1 h) (hD i k (t•x)))) (sq_nonneg (f x))
    --> c : HI (fun x => K f x + V x * f x ^ 2) v✝;  n : v✝ < 0
    --> v : (t * (fderiv ℝ w (t • x)) (ev i k)) ^ 2 * f x ^ 2 ≤ (1 * D i k) ^ 2 * f x ^ 2
    linarith [sq_nonneg (w (t•x)*fderiv ℝ f x (ev i k)-f x*(t*fderiv ℝ w (t•x) (ev i k)))]
  --> x : X  ⊢ ‖w (t • x) ^ 2 * (V x * f x ^ 2)‖ ≤ C ^ 2 * ‖V x * f x ^ 2‖
  · rw [norm_mul,norm_pow];gcongr;/-> ⊢ ‖w (t • x)‖ ≤ C -/ exact hC _
 have z:∫x,F 0 x<0 := by simpa [F,w0,K] using c.2.trans_lt n
 obtain ⟨t,tp,h⟩:=(T.eventually (gt_mem_nhds z)).exists_gt
 --> t : ℝ;  tp : 0 < t;  h : ∫ (x : X), F t x < 0
 refine ⟨fun x=>w (t•x)*f x,by fun_prop,(wc.comp_smul tp.ne').mul_right,fun i j a b x=>by simp only [wp,P i j a b,mul_neg],lt_of_eq_of_lt ?_ h⟩
 --> ⊢ ∫ (x : X), K (fun x => w (t • x) * f x) x + V x * (fun x => w (t • x) * f x) x ^ 2 = ∫ (x : X), F t x
 congr 1;ext x
 --> x : X  ⊢ K (fun x => w (t • x) * f x) x + V x * (fun x => w (t • x) * f x) x ^ 2 = F t x
 have d:HasFDerivAt (fun x=>w (t•x)*f x) _ x:=((ws.differentiable (by simp) _).hasFDerivAt.comp x ((hasFDerivAt_id (𝕜:=ℝ) x).const_smul t)).mul (s.differentiable (by simp) x).hasFDerivAt
 --> d : HasFDerivAt (fun x => w (t • x) * f x) ((w ∘ (t • id)) x • fderiv ℝ f x + f x • fderiv ℝ w ((t • id) x) ∘SL (t • ContinuousLinearMap.id ℝ X)) x
 simp [K,d.fderiv,F];/-> ⊢ V x * (w (t • x) * f x) ^ 2 = w (t • x) ^ 2 * (V x * f x ^ 2) -/ ring
lemma pau (H:Facts):Pauli 3 (ps 17280) := by
 intro i j n e x
 --> i j : Fin 5;  n : i ≠ j;  e : ↑i < 3 ↔ ↑j < 3;  x : Fin 5 → Space
 --> ⊢ ps 17280 (x ∘ ⇑(Equiv.swap i j)) = -ps 17280 x
 have h:=(((H.2.2.1 i i.2 j j.2).resolve_left (by omega)).resolve_left (by omega)).resolve_left (by omega)
 --> h : ∀ t < 17280, sw (↑i) (↑j) t < 17280 ∧ sw (↑i) (↑j) (sw (↑i) (↑j) t) = t ∧ co (sw (↑i) (↑j) t) = -co t ∧ ∀ l < 5, ix (sw (↑i) (↑j) t) (if l = ↑i then ↑j else if l = ↑j then ↑i else l) = ix t l
 generalize 17280=N at *
 --> N : ℕ;  h : ∀ t < N, sw (↑i) (↑j) t < N ∧ …  ⊢ ps N (x ∘ ⇑(Equiv.swap i j)) = -ps N x
 simp only [←mem_range (n:=N)] at h
 --> h : ∀ t ∈ range N, sw (↑i) (↑j) t ∈ range N ∧ …
 rw [ps,ps,←sum_neg_distrib];symm
 --> ⊢ ∑ x_1 ∈ range N, -ph x_1 x = ∑ t ∈ range N, ph t (x ∘ ⇑(Equiv.swap i j))
 refine sum_nbij' (sw i j) (sw i j) (fun t m=>(h t m).1) (fun t m=>(h t m).1) (fun t m=>(h t m).2.1) (fun t m=>(h t m).2.1) fun t m=>?_
 --> t : ℕ;  m : t ∈ range N  ⊢ -ph t x = ph (sw (↑i) (↑j) t) (x ∘ ⇑(Equiv.swap i j))
 rw [ph,ph,(h t m).2.2.1,neg_mul];congr 2
 --> ⊢ ∏ i, ∏ k, ga (al (ix t ↑i)) (ce (ix t ↑i) ↑k) ((x i).ofLp k) = ∏ i_1, ∏ k, ga (al (ix (sw (↑i) (↑j) t) ↑i_1)) (ce (ix (sw (↑i) (↑j) t) ↑i_1) ↑k) (((x ∘ ⇑(Equiv.swap i j)) i_1).ofLp k)
 refine Fintype.prod_equiv (Equiv.swap i j) _ _ fun l=>?_
 --> l : Fin 5
 --> ⊢ ∏ k, ga (al (ix t ↑l)) (ce (ix t ↑l) ↑k) ((x l).ofLp k) = ∏ k, ga (al (ix (sw (↑i) (↑j) t) ↑((Equiv.swap i j) l))) (ce (ix (sw (↑i) (↑j) t) ↑((Equiv.swap i j) l)) ↑k) (((x ∘ ⇑(Equiv.swap i j)) ((Equiv.swap i j) l)).ofLp k)
 have:ix (sw i j t) (Equiv.swap i j l)=ix t l := by
  simpa only [Equiv.swap_apply_def,apply_ite Fin.val,Fin.val_inj] using (h t m).2.2.2 l l.2
 simp [this]
lemma ic {f g:X→ℝ} (c:HasCompactSupport f) (m:Continuous g) (h:∀x,f x=0→ g x=0):Integrable g :=
 m.integrable_of_hasCompactSupport (c.mono fun x a b=>a (h x b))
lemma dom {f d:X→ℝ} (m:Continuous f) (c:HasCompactSupport f) (I:Integrable fun x:X=>(∏j,G 1 (0:Space) (x j))/d x):Integrable fun x=>f x^2/d x := by
 have p (x:X):(∏j,G 1 (0:Space) (x j))≠0 := (prod_pos fun _ _=>Gp one_pos _ _).ne'
 have a:Continuous fun x=>f x^2/∏j,G 1 (0:Space) (x j) := (m.pow 2).div (by unfold G ga;fun_prop) p
 obtain ⟨C,h⟩:=a.bounded_above_of_compact_support (c.mono fun x a b=>a (by simp [b]))
 --> C : ℝ;  h : ∀ (x : X), ‖f x ^ 2 / ∏ j, G 1 (WithLp.ofLp 0) (x j)‖ ≤ C
 exact (I.bdd_mul a.aestronglyMeasurable (.of_forall h)).congr (.of_forall fun x=>div_mul_div_cancel₀ (p x))
def R (e:ℝ) (c x:Space):=√(‖x-c‖^2+exp e)
lemma Rp (e c x):0<R e c x := by unfold R;/-> ⊢ 0 < √(‖x - c‖ ^ 2 + rexp e) -/ positivity
lemma Rs (e c x):R e c x^2=‖x-c‖^2+exp e := sq_sqrt (by positivity)
lemma Rg (e c x):‖x-c‖≤R e c x := le_sqrt_of_sq_le (by linarith [exp_pos e])
@[fun_prop] lemma Rc (e c):Continuous (R e c) := by unfold R;/-> ⊢ Continuous fun x => √(‖x - c‖ ^ 2 + rexp e) -/ fun_prop
lemma Rt (e c d x):R e c x≤R e d x+‖d-c‖ := by
 have a:=Rp e d x
 --> a : 0 < R e d x
 have b:=pow_le_pow_left₀ (norm_nonneg _) (norm_sub_le_norm_sub_add_norm_sub x d c) 2
 --> b : ‖x - c‖ ^ 2 ≤ (‖x - d‖ + ‖d - c‖) ^ 2
 refine sqrt_le_iff.2 ⟨by positivity,?_⟩
 --> ⊢ ‖x - c‖ ^ 2 + rexp e ≤ (R e d x + ‖d - c‖) ^ 2
 nlinarith [Rs e d x,Rg e d x,norm_nonneg (d-c)]
def Fl (i:Fin 5) (M D:X→ℝ):=∃(F:X→Space) (d:Fin 3→X→ℝ),Continuous F ∧ (∀k,Continuous (d k)) ∧ (∀k x,HasLineDerivAt ℝ (F · k) (d k x) x (ev i k)) ∧ (∀x,‖F x‖≤M x) ∧ ∀x,D x≤∑k,d k x
lemma Fl.add {i M D N E} (h:Fl i M D) (k:Fl i N E):Fl i (fun x=>M x+N x) (fun x=>D x+E x) := by
 obtain ⟨F,d,a,b,c,e,f⟩:=h;obtain ⟨F',d',a',b',c',e',f'⟩:=k
 --> F : X → Space;  d : Fin 3 → X → ℝ;  a : Continuous F;  b : ∀ (k : Fin 3), Continuous (d k)
 --> c : ∀ (k : Fin 3) (x : X), HasLineDerivAt ℝ (fun x => (F x).ofLp k) (d k x) x (ev i k)
 --> e : ∀ (x : X), ‖F x‖ ≤ M x;  f : ∀ (x : X), D x ≤ ∑ k, d k x;  F' : X → Space;  d' : Fin 3 → X → ℝ
 --> a' : Continuous F';  b' : ∀ (k : Fin 3), Continuous (d' k)
 --> c' : ∀ (k : Fin 3) (x : X), HasLineDerivAt ℝ (fun x => (F' x).ofLp k) (d' k x) x (ev i k)
 --> e' : ∀ (x : X), ‖F' x‖ ≤ N x;  f' : ∀ (x : X), E x ≤ ∑ k, d' k x
 exact ⟨F+F',fun k x=>d k x+d' k x,a.add a',fun k=>(b k).add (b' k),fun k x=>HasDerivAt.add (c k x) (c' k x),fun x=>norm_add_le_of_le (e x) (e' x),fun x=>by rw [sum_add_distrib];/-> x : X  ⊢ (fun x => D x + E x) x ≤ ∑ x_1, d x_1 x + ∑ x_1, d' x_1 x -/ exact add_le_add (f x) (f' x)⟩
lemma rad (e c i) (h d:X→ℝ→ℝ) (inv:∀x k (t:ℝ),h (x+t•ev i k)=h x) (a:Continuous fun x=>h x (R e c (x i))) (b:Continuous fun x=>d x (R e c (x i))) (H:∀x r,0<r→HasDerivAt (h x) (d x r) r ∧ 0≤h x r ∧ d x r≤0):Fl i (fun x=>h x (R e c (x i))) (fun x=>d x (R e c (x i))+2*h x (R e c (x i))/R e c (x i)) := by
 let r (x:X):=R e c (x i)
 have p (x):0<r x:=Rp ..
 have rc:Continuous r := by unfold r;/-> ⊢ Continuous fun x => R e c (x i) -/ fun_prop
 let u x:=h x (r x)/r x
 have uc:Continuous u:=a.div rc fun x=>(p x).ne'
 refine ⟨fun x=>u x•(x i-c),fun k x=>u x+(d x (r x)-u x)*((x i-c) k^2/r x^2),by fun_prop,fun k=>uc.add ((b.sub uc).mul (Continuous.div (by fun_prop) (rc.pow 2) fun x=>(pow_pos (p x) 2).ne')),fun k x=>?_,fun x=>?_,fun x=>?_⟩
 --> k : Fin 3;  x : X
 --> ⊢ HasLineDerivAt ℝ (fun x => ((fun x => u x • (x i - c)) x).ofLp k) ((fun k x => u x + (d x (r x) - u x) * ((x i - c).ofLp k ^ 2 / r x ^ 2)) k x) x (ev i k)
 · have l:=(hasDerivAt_id' (0:ℝ)).const_add ((x i-c) k)
   --> l : HasDerivAt (fun x_1 => (x i - c).ofLp k + x_1) 1 0
   have E (t:ℝ):r (x+t•ev i k)=√(((x i-c) k+t)^2+(r x^2-(x i-c) k^2)) := by
    simp only [r,Rs];unfold R;congr 1
    --> ⊢ ‖(x + t • ev i k) i - c‖ ^ 2 + rexp e = ((x i - c).ofLp k + t) ^ 2 + (‖x i - c‖ ^ 2 + rexp e - (x i - c).ofLp k ^ 2)
    simp only [EuclideanSpace.real_norm_sq_eq,Fin.sum_univ_three]
    --> ⊢ ((x + t • ev i k) i - c).ofLp 0 ^ 2 + ((x + t • ev i k) i - c).ofLp 1 ^ 2 + ((x + t • ev i k) i - c).ofLp 2 ^ 2 + rexp e = ((x i - c).ofLp k + t) ^ 2 + ((x i - c).ofLp 0 ^ 2 + (x i - c).ofLp 1 ^ 2 + (x i - c).ofLp 2 ^ 2 + rexp e - (x i - c).ofLp k ^ 2)
    fin_cases k <;> simp [ev] <;> ring
   have q:=p x
   --> q : 0 < r x
   have D:HasDerivAt (fun t:ℝ=>r (x+t•ev i k)) ((x i-c) k/r x) 0 := by
    simp only [E]
    --> ⊢ HasDerivAt (fun t => √(((x i - c).ofLp k + t) ^ 2 + (r x ^ 2 - (x i - c).ofLp k ^ 2))) ((x i - c).ofLp k / r x) 0
    refine (((l.fun_pow 2).add_const _).sqrt (by simp [q.ne'])).congr_deriv ?_
    --> ⊢ ↑2 * ((x i - c).ofLp k + 0) ^ (2 - 1) * 1 / (2 * √(((x i - c).ofLp k + 0) ^ 2 + (r x ^ 2 - (x i - c).ofLp k ^ 2))) = (x i - c).ofLp k / r x
    simp [sqrt_sq q.le];/-> ⊢ 2 * ((x i).ofLp k - c.ofLp k) / (2 * r x) = ((x i).ofLp k - c.ofLp k) / r x -/ field_simp
   have Z:=(((H x _ q).1.fun_div (hasDerivAt_id' _) q.ne').comp_of_eq 0 D (by simp)).fun_mul l
   --> Z : HasDerivAt (fun i_1 => ((fun y => h x y / y) ∘ fun t => r (x + t • ev i k)) i_1 * ((x i - c).ofLp k + i_1)) ((d x (r x) * r x - h x (r x) * 1) / r x ^ 2 * ((x i - c).ofLp k / r x) * ((x i - c).ofLp k + 0) + ((fun y => h x y / y) ∘ fun t => r (x + t • ev i k)) 0 * 1) 0
   refine (Z.congr_deriv ?_).congr_of_eventuallyEq (.of_forall fun t=>?_)
   --> ⊢ (d x (r x) * r x - h x (r x) * 1) / r x ^ 2 * ((x i - c).ofLp k / r x) * ((x i - c).ofLp k + 0) + ((fun y => h x y / y) ∘ fun t => r (x + t • ev i k)) 0 * 1 = … k x
   · simp [u];field_simp;/-> ⊢ (d x (r x) * r x - h x (r x)) * ((x i).ofLp k - c.ofLp k) ^ 2 + r x ^ 2 * h x (r x) = r x ^ 2 * h x (r x) + (d x (r x) * r x - h x (r x)) * ((x i).ofLp k - c.ofLp k) ^ 2 -/ ring
   --> t : ℝ
   --> ⊢ (fun t => … (x + t • ev i k)) t = (fun i_1 => ((fun y => h x y / y) ∘ fun t => r (x + t • ev i k)) i_1 * ((x i - c).ofLp k + i_1)) t
   · simp only [u,inv,Function.comp,PiLp.smul_apply,smul_eq_mul];congr 1;simp [ev];/-> ⊢ (x i).ofLp k + t - c.ofLp k = (x i).ofLp k - c.ofLp k + t -/ ring
 --> x : X  ⊢ ‖(fun x => u x • (x i - c)) x‖ ≤ (fun x => h x (R e c (x i))) x
 · have n:0≤u x:=div_nonneg (H x _ (p x)).2.1 (p x).le
   rw [norm_smul,norm_of_nonneg n]
   --> ⊢ u x * ‖x i - c‖ ≤ (fun x => h x (R e c (x i))) x
   exact (mul_le_mul_of_nonneg_left (Rg e c _) n).trans_eq (div_mul_cancel₀ _ (p x).ne')
 --> x : X
 --> ⊢ (fun x => …) x ≤ ∑ k, (fun k x => u x + (d x (r x) - u x) * ((x i - c).ofLp k ^ 2 / r x ^ 2)) k x
 · have n:0≤u x:=div_nonneg (H x _ (p x)).2.1 (p x).le
   have q:‖x i-c‖^2/r x^2≤1:=div_le_one_of_le₀ (by gcongr;exact Rg ..) (sq_nonneg _)
   simp only [sum_add_distrib,←mul_sum,←sum_div,←EuclideanSpace.real_norm_sq_eq,mul_div_assoc]
   --> ⊢ d x (R e c (x i)) + 2 * (h x (R e c (x i)) / R e c (x i)) ≤ ∑ x_1, u x + (d x (r x) - u x) * (‖x i - c‖ ^ 2 / r x ^ 2)
   change d x (r x)+2*u x≤_
   --> ⊢ d x (r x) + 2 * u x ≤ ∑ x_1, u x + (d x (r x) - u x) * (‖x i - c‖ ^ 2 / r x ^ 2)
   rw [Fin.sum_univ_three];/-> ⊢ d x (r x) + 2 * u x ≤ u x + u x + u x + (d x (r x) - u x) * (‖x i - c‖ ^ 2 / r x ^ 2) -/ nlinarith [(H x _ (p x)).2.2]
lemma Fl.use {i M D} (h:Fl i M D) {f:X→ℝ} (s:ContDiff ℝ (⊤:ℕ∞) f) (c:HasCompactSupport f):∃z:X→ℝ,HI z 0 ∧ ∀x,(D x-M x^2)/2*f x^2≤(∑k,fderiv ℝ f x (ev i k)^2/2)+z x := by
 obtain ⟨F,d,a,b,l,m,n⟩:=h
 --> F : X → Space;  d : Fin 3 → X → ℝ;  a : Continuous F;  b : ∀ (k : Fin 3), Continuous (d k)
 --> l : ∀ (k : Fin 3) (x : X), HasLineDerivAt ℝ (fun x => (F x).ofLp k) (d k x) x (ev i k)
 --> m : ∀ (x : X), ‖F x‖ ≤ M x;  n : ∀ (x : X), D x ≤ ∑ k, d k x
 have f1:=s.continuous;have f2:=s.continuous_fderiv (by simp)
 --> f1 : Continuous f;  f2 : Continuous (fderiv ℝ f)
 have A (k):HI (fun x=>F x k*(2*f x*fderiv ℝ f x (ev i k))+d k x*f x^2) 0 := by
  have I:Integrable fun x=>F x k*(2*f x*fderiv ℝ f x (ev i k)):=ic c (by fun_prop) (by intro x h;/-> x : X;  h : f x = 0  ⊢ (F x).ofLp k * (2 * f x * (fderiv ℝ f x) (ev i k)) = 0 -/ simp [h])
  have J:Integrable fun x=>d k x*f x^2:=ic c (by fun_prop) (by intro x h;/-> x : X;  h : f x = 0  ⊢ d k x * f x ^ 2 = 0 -/ simp [h])
  refine ⟨I.add J,?_⟩
  --> ⊢ ∫ (x : X), (fun x => (F x).ofLp k * (2 * f x * (fderiv ℝ f x) (ev i k)) + d k x * f x ^ 2) x = 0
  rw [integral_add I J,add_eq_zero_iff_eq_neg]
  --> ⊢ ∫ (a : X), (F a).ofLp k * (2 * f a * (fderiv ℝ f a) (ev i k)) = -∫ (a : X), d k a * f a ^ 2
  refine integral_bilinear_hasLineDerivAt_right_eq_neg_left_of_integrable (B:=ContinuousLinearMap.mul ℝ ℝ) J I (ic c (by fun_prop) (by intro x h;simp [h])) (fun x _=>l k x) fun x _=>?_
  --> x : X;  x✝ : x ∈ tsupport fun a => (F a).ofLp k
  --> ⊢ HasLineDerivAt ℝ (fun a => f a ^ 2) (2 * f x * (fderiv ℝ f x) (ev i k)) x (ev i k)
  exact (HasDerivAt.fun_pow ((s.differentiable (by simp) x).hasFDerivAt.hasLineDerivAt (ev i k)) 2).congr_deriv (by simp)
 refine ⟨_,((HI.sum univ fun k _=>A k).m (1/2)).c (fun _=>rfl) (by simp),fun x=>?_⟩
 --> x : X
 --> ⊢ (D x - M x ^ 2) / 2 * f x ^ 2 ≤ … + 1 / 2 * ∑ i_1, ((F x).ofLp i_1 * (2 * f x * (fderiv ℝ f x) (ev i i_1)) + d i_1 x * f x ^ 2)
 have q:=mul_le_mul_of_nonneg_right (add_le_add (n x) (pow_le_pow_left₀ (norm_nonneg _) (m x) 2)) (sq_nonneg (f x))
 --> q : (D x + ‖F x‖ ^ 2) * f x ^ 2 ≤ (∑ k, d k x + M x ^ 2) * f x ^ 2
 have w:=fun k=>sq_nonneg (fderiv ℝ f x (ev i k)+F x k*f x)
 --> w : ∀ (k : Fin 3), 0 ≤ ((fderiv ℝ f x) (ev i k) + (F x).ofLp k * f x) ^ 2
 simp only [EuclideanSpace.real_norm_sq_eq,Fin.sum_univ_three] at q ⊢
 --> q : (D x + ((F x).ofLp 0 ^ 2 + (F x).ofLp 1 ^ 2 + (F x).ofLp 2 ^ 2)) * f x ^ 2 ≤ (d 0 x + d 1 x + d 2 x + M x ^ 2) * f x ^ 2
 --> ⊢ (D x - M x ^ 2) / 2 * f x ^ 2 ≤ (fderiv ℝ f x) (ev i 0) ^ 2 / 2 + (fderiv ℝ f x) (ev i 1) ^ 2 / 2 + (fderiv ℝ f x) (ev i 2) ^ 2 / 2 + 1 / 2 * ((F x).ofLp 0 * (2 * f x * (fderiv ℝ f x) (ev i 0)) + d 0 x * f x ^ 2 + ((F x).ofLp 1 * (2 * f x * (fderiv ℝ f x) (ev i 1)) + d 1 x * f x ^ 2) + ((F x).ofLp 2 * (2 * f x * (fderiv ℝ f x) (ev i 2)) + d 2 x * f x ^ 2))
 linarith [w 0,w 1,w 2]
lemma q0 {r} (h:0≤r):0≤pq r := by unfold pq;/-> ⊢ 0 ≤ ∑ i ∈ range 9, |pc i| * r ^ i -/ positivity
lemma d0 {r} (h:0≤r):0≤pd r := by unfold pd;/-> ⊢ 0 ≤ ∑ i ∈ range 9, |pc i| * ((↑i + 1) * r ^ i) -/ positivity
lemma qm {l r} (h:0≤l) (k:l≤r):pq l≤pq r := by unfold pq;/-> ⊢ ∑ i ∈ range 9, |pc i| * l ^ i ≤ ∑ i ∈ range 9, |pc i| * r ^ i -/ gcongr
lemma mp (r):0< mm r:=exp_pos _
lemma mmo {l r} (h:l≤r):mm r≤ mm l := exp_le_exp.2 (by nlinarith [abs_nonneg aa])
lemma cmo {l r} (p:0<l) (h:l≤r):cost r≤cost l := by
 have q:=p.trans_le h
 --> q : 0 < r
 have c:=(convexOn_exp.comp_linearMap (LinearMap.mul ℝ ℝ (-|aa|))).secant_mono (a:=0) (x:=l) (y:=r) trivial trivial trivial p.ne' q.ne' h
 --> c : ((rexp ∘ ⇑((LinearMap.mul ℝ ℝ) (-|aa|))) l - (rexp ∘ ⇑((LinearMap.mul ℝ ℝ) (-|aa|))) 0) / (l - 0) ≤ ((rexp ∘ ⇑((LinearMap.mul ℝ ℝ) (-|aa|))) r - (rexp ∘ ⇑((LinearMap.mul ℝ ℝ) (-|aa|))) 0) / (r - 0)
 change (mm l-mm 0)/(l-0)≤(mm r-mm 0)/(r-0) at c
 rw [show mm 0=1 by simp [mm],sub_zero,sub_zero] at c
 --> c : (mm l - 1) / l ≤ (mm r - 1) / r
 unfold cost;/-> ⊢ |aa| * mm r / 2 + (1 - mm r) / r ≤ |aa| * mm l / 2 + (1 - mm l) / l -/ linear_combination c+mul_le_mul_of_nonneg_left (mmo h) (abs_nonneg aa)/2
lemma cbo {l r} (p:0<r) (h:l≤r):cost r≤cb l := by
 unfold cb;split_ifs with k
 --> k : l > 1e-5  ⊢ cost r ≤ cost (max l 1e-5)
 · rw [max_eq_left k.le];/-> ⊢ cost r ≤ cost l -/ exact cmo (by linarith) h
 --> k : ¬l > 1e-5  ⊢ cost r ≤ 1.5 * |aa|
 have a:(1-mm r)/r≤|aa| := by rw [div_le_iff₀ p,mm];/-> ⊢ 1 - rexp (-|aa| * r) ≤ |aa| * r -/ linarith [add_one_le_exp (-|aa| *r)]
 have b:mm r≤1:=(mmo p.le).trans (by simp [mm])
 unfold cost;/-> ⊢ |aa| * mm r / 2 + (1 - mm r) / r ≤ 1.5 * |aa| -/ nlinarith [abs_nonneg aa]
lemma scal (H:Facts) {r a b c:ℝ} (p:0<r) (A:0<a ∧ ds r r 1.8891≤a) (B:0<b ∧ ds r r 2.8765≤b) (C:0<c ∧ ds r r 4.3226≤c):dc r r+(cost a+cost b+cost c)+yy (mm a+mm b+mm c+3.4/(1+r*pq r)-3.4)≤1.699 := by
 have q:=q0 p.le;have d:=d0 p.le
 --> q : 0 ≤ pq r;  d : 0 ≤ pd r
 have y:0≤ mm a+mm b+mm c+3.4/(1+r*pq r) := by unfold mm;/-> ⊢ 0 ≤ rexp (-|aa| * a) + rexp (-|aa| * b) + rexp (-|aa| * c) + 3.4 / (1 + r * pq r) -/ positivity
 rcases lt_or_ge r 20 with h|h
 --> h : r < 20
 · obtain ⟨l,u,l0,lr,ru,k⟩:∃l u,0≤l ∧ l≤r ∧ r≤u ∧ cell l u≤1.699 := by
    refine ⟨_,_,?_,?_,?_,H.1 ⌊r*20000⌋₊ ((Nat.floor_lt (by positivity)).2 (by push_cast;/-> ⊢ r * 20000 < 400000 -/ linarith))⟩
    --> ⊢ 0 ≤ ↑⌊r * 20000⌋₊ / 20000
    · positivity
    --> ⊢ ↑⌊r * 20000⌋₊ / 20000 ≤ r
    · linarith [Nat.floor_le (show 0≤r*20000 by positivity)]
    --> ⊢ r ≤ (↑⌊r * 20000⌋₊ + 1) / 20000
    · linarith [Nat.lt_floor_add_one (r*20000)]
   have w {a d} (A:0<a ∧ ds r r d≤a):cost a≤cb (ds l u d) ∧ mm a≤ mm (max 0 (ds l u d)) := by
    have:ds l u d≤a:=le_trans (by unfold ds;gcongr) A.2
    exact ⟨cbo A.1 this,mmo (max_le A.1.le this)⟩
   have ym {x y:ℝ} (h:-3.4≤x) (k:x≤y):yy x≤yy y := by
    simp only [yy,add_max];/-> ⊢ max (x ^ 2 / 2 + 5 * x) (x ^ 2 / 2 + 3.4 * x) ≤ max (y ^ 2 / 2 + 5 * y) (y ^ 2 / 2 + 3.4 * y) -/ apply max_le_max <;> nlinarith only [h,k]
   have:=q0 l0;have:=qm l0 lr;have:=qm p.le ru;have:=q0 (p.le.trans ru);have:=d0 (p.le.trans ru)
   --> this✝³ : 0 ≤ pq l;  this✝² : pq l ≤ pq r;  this✝¹ : pq r ≤ pq u;  this✝ : 0 ≤ pq u;  this : 0 ≤ pd u
   have:pd r≤pd u := by unfold pd;/-> ⊢ ∑ i ∈ range 9, |pc i| * ((↑i + 1) * r ^ i) ≤ ∑ i ∈ range 9, |pc i| * ((↑i + 1) * u ^ i) -/ gcongr
   obtain ⟨_,_⟩:=w A;obtain ⟨_,_⟩:=w B;obtain ⟨_,_⟩:=w C
   --> left✝² : cost a ≤ cb (ds l u 1.8891);  right✝² : mm a ≤ mm (max 0 (ds l u 1.8891))
   --> left✝¹ : cost b ≤ cb (ds l u 2.8765);  right✝¹ : mm b ≤ mm (max 0 (ds l u 2.8765))
   --> left✝ : cost c ≤ cb (ds l u 4.3226);  right✝ : mm c ≤ mm (max 0 (ds l u 4.3226))
   refine le_trans (add_le_add (add_le_add ?_ (by linarith)) (ym (by linarith) (by gcongr))) k
   --> ⊢ dc r r ≤ dc l u
   unfold dc;/-> ⊢ 1.7 * pd r / (1 + r * pq r) ^ 2 + 3.4 * pq r / (1 + r * pq r) ≤ 1.7 * pd u / (1 + l * pq l) ^ 2 + 3.4 * pq u / (1 + l * pq l) -/ gcongr
 --> h : 20 ≤ r
 have w {a d} (A:ds r r d≤a) (k:d≤5):cost a≤0.2 ∧ mm a≤0.1 := by
  have:10≤a := by linarith [(max_le_iff.1 A).1]
  exact ⟨(cmo (by norm_num) this).trans H.2.1.1,(mmo this).trans H.2.1.2.1⟩
 obtain ⟨_,_⟩:=w A.2 (by norm_num);obtain ⟨_,_⟩:=w B.2 (by norm_num);obtain ⟨_,_⟩:=w C.2 (by norm_num)
 --> left✝² : cost a ≤ 0.2;  right✝² : mm a ≤ 0.1;  left✝¹ : cost b ≤ 0.2;  right✝¹ : mm b ≤ 0.1
 --> left✝ : cost c ≤ 0.2;  right✝ : mm c ≤ 0.1
 have q1:=H.2.1.2.2.trans (qm (by norm_num) h)
 --> q1 : 1 ≤ pq r
 have q2:=mul_le_mul_of_nonneg_right h q
 --> q2 : 20 * pq r ≤ r * pq r
 have e:pd r≤9*pq r := by
  rw [pd,pq,mul_sum];refine sum_le_sum fun i m=>?_
  --> i : ℕ;  m : i ∈ range 9  ⊢ |pc i| * ((↑i + 1) * r ^ i) ≤ 9 * (|pc i| * r ^ i)
  rw [mul_left_comm];gcongr;/-> ⊢ ↑i + 1 ≤ 9 -/ exact_mod_cast mem_range.1 m
 have:3.4/(1+r*pq r)≤1 := by rw [div_le_iff₀ (by positivity)];/-> ⊢ 3.4 ≤ 1 * (1 + r * pq r) -/ linarith
 have:3.4*pq r/(1+r*pq r)≤0.2 := by rw [div_le_iff₀ (by positivity)];/-> ⊢ 3.4 * pq r ≤ 0.2 * (1 + r * pq r) -/ linarith
 have:1.7*pd r/(1+r*pq r)^2≤0.8 := by rw [div_le_iff₀ (by positivity)];/-> ⊢ 1.7 * pd r ≤ 0.8 * (1 + r * pq r) ^ 2 -/ linarith [sq_nonneg (r*pq r)]
 have z {x:ℝ} (h:0≤x) (k:x≤2):yy (x-3.4)≤0 := by rw [yy,add_max];/-> ⊢ max ((x - 3.4) ^ 2 / 2 + 5 * (x - 3.4)) ((x - 3.4) ^ 2 / 2 + 3.4 * (x - 3.4)) ≤ 0 -/ apply max_le <;> nlinarith only [h,k]
 have:=z y (by linarith)
 --> this : yy (mm a + mm b + mm c + 3.4 / (1 + r * pq r) - 3.4) ≤ 0
 unfold dc;/-> ⊢ 1.7 * pd r / (1 + r * pq r) ^ 2 + 3.4 * pq r / (1 + r * pq r) + (cost a + cost b + cost c) + … ≤ 1.699 -/ linarith
def n0:Space:=!₂[0.286,0.973,0]
def n1:Space:=!₂[-1.444,0.214,0]
def n2:Space:=!₂[-0.65,-1.747,0]
def n3:Space:=!₂[0.665,-3.333,0]
lemma nb (x:Space) (l u:ℝ) (h:0≤u ∧ l^2≤x 0^2+x 1^2+x 2^2 ∧ x 0^2+x 1^2+x 2^2≤u^2):l≤‖x‖ ∧ ‖x‖≤u := by
 simp only [EuclideanSpace.norm_eq,Fin.sum_univ_three,norm_eq_abs,sq_abs]
 --> ⊢ l ≤ √(x.ofLp 0 ^ 2 + x.ofLp 1 ^ 2 + x.ofLp 2 ^ 2) ∧ √(x.ofLp 0 ^ 2 + x.ofLp 1 ^ 2 + x.ofLp 2 ^ 2) ≤ u
 exact ⟨le_sqrt_of_sq_le h.2.1,sqrt_le_iff.2 ⟨h.1,h.2.2⟩⟩
def gg (r:Fin 5→ℝ) (i:Fin 5):=∑j∈univ.erase i,r i/(r i+r j)
def LL (r:Fin 5→ℝ) (i:Fin 5):= -(5-0.4*gg r i)^2/2-0.2*((∑j∈univ.erase i,r j/(r i+r j)^2)+2*gg r i/r i)-1.699
lemma one (H:Facts) {f:X→ℝ} (s:ContDiff ℝ (⊤:ℕ∞) f) (c:HasCompactSupport f) (e i):∃z:X→ℝ,HI z 0 ∧ ∀x,(LL (fun j=>R e n0 (x j)) i+(5/R e n0 (x i)+1/R e n1 (x i)+1/R e n2 (x i)+1/R e n3 (x i)))*f x^2≤(∑k,fderiv ℝ f x (ev i k)^2/2)+z x := by
 have A (n):=rad e n i (fun _=>mm) (fun _ r=>-(|aa| *mm r)) (fun _ _ _=>rfl) (by unfold mm;fun_prop) (by unfold mm;fun_prop) fun _ r _=>⟨(((hasDerivAt_id' r).const_mul (-|aa|)).exp).congr_deriv (by unfold mm;ring),(mp r).le,neg_nonpos.2 (by unfold mm;/-> n : Space;  x✝¹ : X;  r : ℝ;  x✝ : 0 < r  ⊢ 0 ≤ |aa| * rexp (-|aa| * r) -/ positivity)⟩
 --> A : ∀ (n : Space), Fl i (fun x => mm (R e n (x i))) fun x => -(|aa| * mm (R e n (x i))) + 2 * mm (R e n (x i)) / R e n (x i)
 have gb (x:X) {r} (p:0<r):0≤∑j∈univ.erase i,r/(r+R e n0 (x j)) ∧ ∑j∈univ.erase i,r/(r+R e n0 (x j))≤4 :=
  ⟨by unfold R;positivity,(sum_le_sum (g:=fun _=>(1:ℝ)) fun j _=>(div_le_one (add_pos p (Rp ..))).2 (by linarith [Rp e n0 (x j)])).trans (by simp)⟩
 have N (x):1+R e n0 x*pq (R e n0 x)≠0 := by unfold pq R;/-> ⊢ 1 + √(‖x - n0‖ ^ 2 + rexp e) * ∑ i ∈ range 9, |pc i| * √(‖x - n0‖ ^ 2 + rexp e) ^ i ≠ 0 -/ positivity
 have N' (x y):R e n0 x+R e n0 y≠0 := by unfold R;/-> ⊢ √(‖x - n0‖ ^ 2 + rexp e) + √(‖y - n0‖ ^ 2 + rexp e) ≠ 0 -/ positivity
 have qc:Continuous pq := by unfold pq;/-> ⊢ Continuous fun r => ∑ i ∈ range 9, |pc i| * r ^ i -/ fun_prop
 have pc:Continuous pd := by unfold pd;/-> ⊢ Continuous fun r => ∑ i ∈ range 9, |pc i| * ((↑i + 1) * r ^ i) -/ fun_prop
 have B:=rad e n0 i (fun x r=>1.6+3.4/(1+r*pq r)-0.4*∑j∈univ.erase i,r/(r+R e n0 (x j))) (fun x r=>-(3.4*pd r/(1+r*pq r)^2+0.4*∑j∈univ.erase i,R e n0 (x j)/(r+R e n0 (x j))^2))
  (fun x k t=>by ext r;congr 2;/-> x : X;  k : Fin 3;  t r : ℝ  ⊢ ∑ j ∈ univ.erase i, r / (r + R e n0 ((x + t • ev i k) j)) = ∑ j ∈ univ.erase i, r / (r + R e n0 (x j)) -/ exact sum_congr rfl fun j m=>by simp [ev,ne_of_mem_erase m])
  (by fun_prop (disch:=simp [N,N'])) (by fun_prop (disch:=simp [N,N'])) (fun x r p=>by
   --> x : X;  r : ℝ;  p : 0 < r
   --> ⊢ HasDerivAt (fun r => 1.6 + 3.4 / (1 + r * pq r) - 0.4 * ∑ j ∈ univ.erase i, r / (r + R e n0 (x j))) (-(3.4 * pd r / (1 + r * pq r) ^ 2 + 0.4 * ∑ j ∈ univ.erase i, R e n0 (x j) / (r + R e n0 (x j)) ^ 2)) r ∧ 0 ≤ 1.6 + 3.4 / (1 + r * pq r) - 0.4 * ∑ j ∈ univ.erase i, r / (r + R e n0 (x j)) ∧ -(3.4 * pd r / (1 + r * pq r) ^ 2 + 0.4 * ∑ j ∈ univ.erase i, R e n0 (x j) / (r + R e n0 (x j)) ^ 2) ≤ 0
   have q:=q0 p.le;have d:=d0 p.le
   --> q : 0 ≤ pq r;  d : 0 ≤ pd r
   refine ⟨?_,by linarith [(gb x p).2,show 0≤3.4/(1+r*pq r) by positivity],neg_nonpos.2 (by unfold R;/-> ⊢ 0 ≤ 3.4 * pd r / (1 + r * pq r) ^ 2 + 0.4 * ∑ j ∈ univ.erase i, √(‖x j - n0‖ ^ 2 + rexp e) / (r + √(‖x j - n0‖ ^ 2 + rexp e)) ^ 2 -/ positivity)⟩
   --> ⊢ HasDerivAt (fun r => 1.6 + 3.4 / (1 + r * pq r) - 0.4 * ∑ j ∈ univ.erase i, r / (r + R e n0 (x j))) (-(3.4 * pd r / (1 + r * pq r) ^ 2 + 0.4 * ∑ j ∈ univ.erase i, R e n0 (x j) / (r + R e n0 (x j)) ^ 2)) r
   have a:HasDerivAt (fun r=>r*pq r) (pd r) r := by
    simp only [pq,pd,mul_sum]
    --> ⊢ HasDerivAt (fun r => ∑ i ∈ range 9, r * (|Numerics.pc i| * r ^ i)) (∑ i ∈ range 9, |Numerics.pc i| * ((↑i + 1) * r ^ i)) r
    exact .fun_sum fun n _=>(((hasDerivAt_pow (n+1) r).const_mul |Numerics.pc n|).congr_deriv (by simp)).congr_of_eventuallyEq (.of_forall fun t=>by ring)
   have b (j):HasDerivAt (fun r=>r/(r+R e n0 (x j))) (R e n0 (x j)/(r+R e n0 (x j))^2) r:=((hasDerivAt_id' r).fun_div ((hasDerivAt_id' r).add_const _) (add_pos p (Rp ..)).ne').congr_deriv (by ring)
   exact ((((hasDerivAt_const r (3.4:ℝ)).fun_div (a.const_add 1) (by positivity)).const_add 1.6).fun_sub ((HasDerivAt.fun_sum fun j _=>b j).const_mul 0.4)).congr_deriv (by ring))
 obtain ⟨z,a,b⟩:=(((B.add (A n1)).add (A n2)).add (A n3)).use s c
 --> z : X → ℝ;  a : HI z 0
 refine ⟨z,a,fun x=>le_trans (mul_le_mul_of_nonneg_right ?_ (sq_nonneg _)) (b x)⟩
 --> x : X  ⊢ (long)
 have T (n d) (h:d≤‖n-n0‖ ∧ ‖n-n0‖≤d+0.0001):0<R e n (x i) ∧ ds (R e n0 (x i)) (R e n0 (x i)) d≤R e n (x i) :=
  ⟨Rp ..,max_le (by linarith [Rt e n0 n (x i)]) (by linarith [Rg e n (x i),Rg e n0 (x i),norm_sub_le_norm_sub_add_norm_sub n (x i) n0,norm_sub_rev n (x i)])⟩
 have p:=Rp e n0 (x i)
 --> p : 0 < R e n0 (x i)  ⊢ (long)
 have S:=scal H p (T n1 _ (nb _ _ _ (by simp [n0,n1];norm_num))) (T n2 _ (nb _ _ _ (by simp [n0,n2];norm_num))) (T n3 _ (nb _ _ _ (by simp [n0,n3];/-> ⊢ 0 ≤ 4.3226 + 1e-4 ∧ 4.3226 ^ 2 ≤ (0.665 - 0.286) ^ 2 + (-3.333 - 0.973) ^ 2 ∧ (0.665 - 0.286) ^ 2 + (-3.333 - 0.973) ^ 2 ≤ (4.3226 + 1e-4) ^ 2 -/ norm_num)))
 --> S : dc (R e n0 (x i)) (R e n0 (x i)) + (cost (R e n1 (x i)) + cost (R e n2 (x i)) + cost (R e n3 (x i))) + yy (mm (R e n1 (x i)) + mm (R e n2 (x i)) + mm (R e n3 (x i)) + 3.4 / (1 + R e n0 (x i) * pq (R e n0 (x i))) - 3.4) ≤ 1.699
 --> ⊢ (long)
 have g:=gb x p
 --> g : 0 ≤ ∑ j ∈ univ.erase i, R e n0 (x i) / (R e n0 (x i) + R e n0 (x j)) ∧ ∑ j ∈ univ.erase i, R e n0 (x i) / (R e n0 (x i) + R e n0 (x j)) ≤ 4
 --> ⊢ (long)
 simp only [LL,gg]
 generalize R e n0 (x i)=r at S g p ⊢
 --> r : ℝ;  S : dc r r + … + yy (… + 3.4 / (1 + r * pq r) - 3.4) ≤ 1.699
 --> g : 0 ≤ ∑ j ∈ univ.erase i, r / (r + R e n0 (x j)) ∧ ∑ j ∈ univ.erase i, r / (r + R e n0 (x j)) ≤ 4
 --> p : 0 < r  ⊢ (long)
 generalize ∑j∈univ.erase i,r/(r+R e n0 (x j))=t at g ⊢
 --> t : ℝ;  g : 0 ≤ t ∧ t ≤ 4  ⊢ (long)
 have Y (y):y^2/2+(5-0.4*t)*y≤yy y := by
  unfold yy;/-> ⊢ y ^ 2 / 2 + (5 - 0.4 * t) * y ≤ y ^ 2 / 2 + max (5 * y) (3.4 * y) -/ rcases le_total 0 y with h|h <;> nlinarith only [h,g.1,g.2,le_max_left (5*y) (3.4*y),le_max_right (5*y) (3.4*y)]
 have S:=(add_le_add le_rfl (Y _)).trans S
 --> S : … + (… ^ 2 / 2 + (5 - 0.4 * t) * (mm (R e n1 (x i)) + mm (R e n2 (x i)) + mm (R e n3 (x i)) + 3.4 / (1 + r * pq r) - 3.4)) ≤ 1.699
 --> ⊢ (long)
 have E:3.4/(1+r*pq r)/r=3.4/r-3.4*pq r/(1+r*pq r) := by have:=q0 p.le;field_simp;/-> this : 0 ≤ pq r  ⊢ 1 = 1 + r * pq r - r * pq r -/ ring
 unfold dc cost at S
 --> S : 1.7 * pd r / (1 + r * pq r) ^ 2 + 3.4 * pq r / (1 + r * pq r) + (|aa| * mm (R e n1 (x i)) / 2 + (1 - mm (R e n1 (x i))) / R e n1 (x i) + (|aa| * mm (R e n2 (x i)) / 2 + (1 - mm (R e n2 (x i))) / R e n2 (x i)) + (|aa| * mm (R e n3 (x i)) / 2 + (1 - mm (R e n3 (x i))) / R e n3 (x i))) + … ≤ 1.699
 --> ⊢ (long)
 linear_combination S-E
lemma many (r:Fin 5→ℝ) (p:∀i,0<r i):-53.395≤∑i,(LL r i+∑j∈Iio i,1/(r i+r j)) := by
 obtain ⟨t,ht⟩:∃t:Fin 5→Fin 5→ℝ,∀i j,r i/(r i+r j)=t i j:=⟨_,fun _ _=>rfl⟩
 obtain ⟨w,hw⟩:∃w:Fin 5→Fin 5→ℝ,∀i j,1/(r i+r j)=w i j:=⟨_,fun _ _=>rfl⟩
 have a (i j):t i j=1-t j i := by have:=p i;have:=p j;simp only [←ht];field_simp;/-> this✝ : 0 < r i;  this : 0 < r j  ⊢ r i * (r j + r i) = (r i + r j) * (r j + r i - r j) -/ ring
 have n (i j):0≤t i j := by have:=p i;have:=p j;rw [←ht];/-> this✝ : 0 < r i;  this : 0 < r j  ⊢ 0 ≤ r i / (r i + r j) -/ positivity
 have b (i):(∑j∈univ.erase i,r j/(r i+r j)^2)+2*gg r i/r i=∑j∈univ.erase i,(3-t i j)*w i j := by
  rw [gg,mul_sum,sum_div,←sum_add_distrib];refine sum_congr rfl fun j _=>?_
  --> j : Fin 5;  x✝ : j ∈ univ.erase i
  --> ⊢ r j / (r i + r j) ^ 2 + 2 * (r i / (r i + r j)) / r i = (3 - t i j) * w i j
  have:=p i;have:=p j;rw [←ht,←hw];field_simp;/-> this✝ : 0 < r i;  this : 0 < r j  ⊢ r j + (r i + r j) * 2 = (r i + r j) * 3 - r i -/ ring
 have c (i j k):0≤t i j*t j k*(1-t i k)+(1-t i j)*(1-t j k)*t i k := by
  simp only [←a];/-> ⊢ 0 ≤ t i j * t j k * t k i + t j i * t k j * t i k -/ exact add_nonneg (mul_nonneg (mul_nonneg (n ..) (n ..)) (n ..)) (mul_nonneg (mul_nonneg (n ..) (n ..)) (n ..))
 have a' (i j) (_:j < i):=a i j
 --> a' : ∀ (i j : Fin 5), j < i → t i j = 1 - t j i
 have w' (i j) (_:j < i):w i j=w j i := by simp only [←hw,add_comm]
 simp only [LL,b]
 --> ⊢ -53.395 ≤ ∑ x, (-(5 - 0.4 * gg r x) ^ 2 / 2 - 0.2 * ∑ j ∈ univ.erase x, (3 - t x j) * w x j - 1.699 + ∑ j < x, 1 / (r x + r j))
 simp only [gg,ht,hw,sum_erase_eq_sub (mem_univ _),←filter_gt_eq_Iio,sum_filter,Fin.sum_univ_five]
 simp (disch:=decide) only [a',w',if_pos,if_neg]
 have d (i j):0≤t i j*(1-t i j):=mul_nonneg (n i j) (by linarith [a i j,n j i])
 linarith [d 0 1,d 0 2,d 0 3,d 0 4,d 1 2,d 1 3,d 1 4,d 2 3,d 2 4,d 3 4,c 0 1 2,c 0 1 3,c 0 1 4,c 0 2 3,c 0 2 4,c 0 3 4,c 1 2 3,c 1 2 4,c 1 3 4,c 2 3 4]
lemma low (H:Facts) {f:X→ℝ} (s:ContDiff ℝ (⊤:ℕ∞) f) (c:HasCompactSupport f) (N:HI (fun x=>f x^2) 1):∃v,HI (fun x=>K f x+coulomb nuclei x*f x^2) v ∧ -53.395≤v := by
 have f1:=s.continuous;have f2:=s.continuous_fderiv (by simp)
 --> f1 : Continuous f;  f2 : Continuous (fderiv ℝ f)
 have mk {g:X→ℝ} (h:Integrable g):HI g (∫x,g x):=⟨h,rfl⟩
 have k:Integrable (K f):=integrable_finset_sum _ fun i _=>integrable_finset_sum _ fun k _=>ic (c.fderiv_apply ℝ (ev i k)) (by fun_prop) (by intro x h;/-> i : Fin 5;  x✝¹ : i ∈ univ;  k : Fin 3;  x✝ : k ∈ univ;  x : X;  h : (fderiv ℝ f x) (ev i k) = 0  ⊢ (fderiv ℝ f x) (ev i k) ^ 2 / 2 = 0 -/ simp [h])
 have I (i n):=dom f1 c (c1 (fun _=>one_pos) 0 i n).1
 --> I : ∀ (i : Fin 5) (n : Space), Integrable (fun x => f x ^ 2 / ‖x i - n‖) volume
 have J (i:Fin 5):=HI.sum (Iio i) fun j m=>mk (dom f1 c (c2 (fun _=>one_pos) 0 i j (mem_Iio.1 m).ne).1)
 --> J : ∀ (i : Fin 5), HI (fun x => ∑ i_1 < i, f x ^ 2 / ‖x i - x i_1‖) (∑ i_1 < i, ∫ (x : X), f x ^ 2 / ‖x i - x i_1‖)
 have E (e i n):Integrable fun x:X=>f x^2/R e n (x i):=ic c (Continuous.div (by fun_prop) (by fun_prop) fun x=>(Rp ..).ne') (by intro x h;/-> e : ℝ;  i : Fin 5;  n : Space;  x : X;  h : f x = 0  ⊢ f x ^ 2 / R e n (x i) = 0 -/ simp [h])
 have T (i:Fin 5) (n:Space):Tendsto (fun e=>∫x:X,f x^2/R e n (x i)) atBot (𝓝 (∫x:X,f x^2/‖x i-n‖)) := by
  have a:∀ᵐx:X,0<‖x i-n‖:=(Measure.ae_eval_ne (fun _=>volume) i n).mono fun x h=>norm_sub_pos_iff.2 h
  refine tendsto_integral_filter_of_dominated_convergence _ (.of_forall fun e=>(E e i n).1) (.of_forall fun e=>a.mono fun x h=>?_) (I i n) (a.mono fun x h=>tendsto_const_nhds.div ?_ h.ne')
  --> e : ℝ;  x : X;  h : 0 < ‖x i - n‖  ⊢ ‖f x ^ 2 / R e n (x i)‖ ≤ f x ^ 2 / ‖x i - n‖
  · rw [norm_of_nonneg (by unfold R;positivity)];gcongr;/-> ⊢ ‖x i - n‖ ≤ R e n (x i) -/ exact Rg ..
  --> x : X;  h : 0 < ‖x i - n‖  ⊢ Tendsto (fun n_1 => R n_1 n (x i)) atBot (𝓝 ‖x i - n‖)
  · exact (tendsto_exp_atBot.const_add (‖x i-n‖^2)).sqrt.trans_eq (congrArg nhds (by rw [add_zero];/-> ⊢ √(‖x i - n‖ ^ 2) = ‖x i - n‖ -/ exact sqrt_sq h.le))
 have ae:∀ᵐx:X,∀i j,j < i→x i≠x j := by
  simp only [ae_all_iff];intro i j h
  --> i j : Fin 5;  h : j < i  ⊢ ∀ᵐ (a : X), a i ≠ a j
  have:=Measure.addHaar_submodule (volume:Measure X) (LinearMap.eqLocus (LinearMap.proj i:X→ₗ[ℝ]Space) (LinearMap.proj j)) (fun t=>by
   --> t : (LinearMap.proj i).eqLocus (LinearMap.proj j) = ⊤  ⊢ False
   have:=Submodule.eq_top_iff'.1 t (ev i 0)
   --> this : ev i 0 ∈ (LinearMap.proj i).eqLocus (LinearMap.proj j)
   simp [ev,h.ne] at this)
  --> this : volume ↑((LinearMap.proj i).eqLocus (LinearMap.proj j)) = 0
  exact measure_eq_zero_iff_ae_notMem.1 this
 refine ⟨_,((mk k).add (HI.sum univ fun i _=>(J i).sub (((((mk (I i n0)).m 5).add (mk (I i n1))).add (mk (I i n2))).add (mk (I i n3))))).c (fun x=>?_) rfl,?_⟩
 --> x : X
 --> ⊢ K f x + coulomb nuclei x * f x ^ 2 = K f x + ∑ i, (∑ i_1 < i, f x ^ 2 / ‖x i - x i_1‖ - (5 * (f x ^ 2 / ‖x i - n0‖) + f x ^ 2 / ‖x i - n1‖ + f x ^ 2 / ‖x i - n2‖ + f x ^ 2 / ‖x i - n3‖))
 · rw [coulomb,sum_mul];congr 1;refine sum_congr rfl fun i _=>?_
   --> i : Fin 5;  x✝ : i ∈ univ
   --> ⊢ (∑ j < i, 1 / ‖x i - x j‖ - (List.map (fun n => n.1 / ‖x i - n.2‖) nuclei).sum) * f x ^ 2 = ∑ i_1 < i, f x ^ 2 / ‖x i - x i_1‖ - …
   simp only [nuclei,n0,n1,n2,n3,List.map,List.sum_cons,List.sum_nil,div_eq_mul_inv,←mul_sum];ring
 --> ⊢ -53.395 ≤ (∫ (x : X), K f x) + ∑ i, ((∑ i_1 < i, ∫ (x : X), f x ^ 2 / ‖x i - x i_1‖) - ((((5 * ∫ (x : X), f x ^ 2 / ‖x i - n0‖) + ∫ (x : X), f x ^ 2 / ‖x i - n1‖) + ∫ (x : X), f x ^ 2 / ‖x i - n2‖) + ∫ (x : X), f x ^ 2 / ‖x i - n3‖))
 refine ge_of_tendsto' ((tendsto_finset_sum univ fun i _=>(((((T i n0).const_mul 5).add (T i n1)).add (T i n2)).add (T i n3)).const_sub _).const_add _) fun e=>?_
 --> e : ℝ
 --> ⊢ -53.395 ≤ (∫ (x : X), K f x) + ∑ c, ((∑ i < c, ∫ (x : X), f x ^ 2 / ‖x c - x i‖) - ((((5 * ∫ (x : X), f x ^ 2 / R e n0 (x c)) + ∫ (x : X), f x ^ 2 / R e n1 (x c)) + ∫ (x : X), f x ^ 2 / R e n2 (x c)) + ∫ (x : X), f x ^ 2 / R e n3 (x c)))
 choose z a b using one H s c e
 --> z : Fin 5 → X → ℝ;  a : ∀ (i : Fin 5), HI (z i) 0
 --> b : ∀ (i : Fin 5) (x : X), (LL (fun j => R e n0 (x j)) i + (5 / R e n0 (x i) + 1 / R e n1 (x i) + 1 / R e n2 (x i) + 1 / R e n3 (x i))) * f x ^ 2 ≤ ∑ k, (fderiv ℝ f x) (ev i k) ^ 2 / 2 + z i x
 have A:=(mk k).add (HI.sum univ fun i _=>(J i).sub (((((mk (E e i n0)).m 5).add (mk (E e i n1))).add (mk (E e i n2))).add (mk (E e i n3))))
 --> A : HI (fun x => K f x + ∑ i, (∑ i_1 < i, f x ^ 2 / ‖x i - x i_1‖ - (5 * (f x ^ 2 / R e n0 (x i)) + f x ^ 2 / R e n1 (x i) + f x ^ 2 / R e n2 (x i) + f x ^ 2 / R e n3 (x i)))) ((∫ (x : X), K f x) + ∑ i, ((∑ i_1 < i, ∫ (x : X), f x ^ 2 / ‖x i - x i_1‖) - ((((5 * ∫ (x : X), f x ^ 2 / R e n0 (x i)) + ∫ (x : X), f x ^ 2 / R e n1 (x i)) + ∫ (x : X), f x ^ 2 / R e n2 (x i)) + ∫ (x : X), f x ^ 2 / R e n3 (x i))))
 have B:=((N.m (-53.395)).sub (HI.sum univ fun i _=>a i)).c (b:= -53.395) (fun _=>rfl) (by simp)
 --> B : HI (fun x => -53.395 * f x ^ 2 - ∑ i, z i x) (-53.395)
 refine B.2.ge.trans ((integral_mono_ae B.1 A.1 (ae.mono fun x h=>?_)).trans A.2.le)
 --> x : X;  h : ∀ (i j : Fin 5), j < i → x i ≠ x j
 --> ⊢ (fun x => -53.395 * f x ^ 2 - ∑ i, z i x) x ≤ (fun x => K f x + ∑ i, (∑ i_1 < i, f x ^ 2 / ‖x i - x i_1‖ - (5 * (f x ^ 2 / R e n0 (x i)) + f x ^ 2 / R e n1 (x i) + f x ^ 2 / R e n2 (x i) + f x ^ 2 / R e n3 (x i)))) x
 refine (sub_le_sub_right (mul_le_mul_of_nonneg_right (many (fun j=>R e n0 (x j)) fun _=>Rp ..) (sq_nonneg (f x))) _).trans ?_
 --> ⊢ (∑ i, (LL (fun j => R e n0 (x j)) i + ∑ j < i, 1 / (R e n0 (x i) + R e n0 (x j)))) * f x ^ 2 - ∑ i, z i x ≤ …
 beta_reduce
 --> ⊢ (∑ i, (LL (fun j => R e n0 (x j)) i + ∑ j < i, 1 / (R e n0 (x i) + R e n0 (x j)))) * f x ^ 2 - ∑ i, z i x ≤ K f x + ∑ i, (∑ i_1 < i, f x ^ 2 / ‖x i - x i_1‖ - (5 * (f x ^ 2 / R e n0 (x i)) + f x ^ 2 / R e n1 (x i) + f x ^ 2 / R e n2 (x i) + f x ^ 2 / R e n3 (x i)))
 rw [K,sum_mul,←sum_sub_distrib,←sum_add_distrib];refine sum_le_sum fun i _=>?_
 --> i : Fin 5;  x✝ : i ∈ univ  ⊢ … * f x ^ 2 - z i x ≤ ∑ k, (fderiv ℝ f x) (ev i k) ^ 2 / 2 + …
 have q:(∑j∈Iio i,1/(R e n0 (x i)+R e n0 (x j)))*f x^2≤∑j∈Iio i,f x^2/‖x i-x j‖ := by
  rw [sum_mul];refine sum_le_sum fun j m=>?_
  --> j : Fin 5;  m : j ∈ Iio i  ⊢ 1 / (R e n0 (x i) + R e n0 (x j)) * f x ^ 2 ≤ f x ^ 2 / ‖x i - x j‖
  rw [one_div_mul_eq_div];refine div_le_div_of_nonneg_left (sq_nonneg _) (norm_sub_pos_iff.2 (h i j (mem_Iio.1 m))) ?_
  --> ⊢ ‖x i - x j‖ ≤ R e n0 (x i) + R e n0 (x j)
  linarith [Rg e n0 (x i),Rg e n0 (x j),norm_sub_le_norm_sub_add_norm_sub (x i) n0 (x j),norm_sub_rev n0 (x j)]
 linear_combination q+b i x
lemma nr:6.741≤nuclearRepulsion nuclei ∧ nuclearRepulsion nuclei≤6.742 := by
 have w (x:Space) (l:ℝ) (p:0<l) (h:(l+0.00001)⁻¹≤‖x‖ ∧ ‖x‖≤l⁻¹):l≤‖x‖⁻¹ ∧ ‖x‖⁻¹≤l+0.00001:=
  ⟨le_inv_of_le_inv₀ (lt_of_lt_of_le (by positivity) h.1) h.2,inv_le_of_inv_le₀ (by positivity) h.1⟩
 obtain ⟨_,_⟩:=w (n0-n1) 0.52933 (by norm_num) (nb _ _ _ (by simp [n0,n1];/-> ⊢ 0 ≤ 0.52933 ∧ ((0.52933 + 1e-5) ^ 2)⁻¹ ≤ (0.286 + 1.444) ^ 2 + (0.973 - 0.214) ^ 2 ∧ (0.286 + 1.444) ^ 2 + (0.973 - 0.214) ^ 2 ≤ (0.52933 ^ 2)⁻¹ -/ norm_num))
 --> left✝ : 0.52933 ≤ ‖n0 - n1‖⁻¹;  right✝ : ‖n0 - n1‖⁻¹ ≤ 0.52933 + 1e-5
 obtain ⟨_,_⟩:=w (n0-n2) 0.34763 (by norm_num) (nb _ _ _ (by simp [n0,n2];/-> ⊢ 0 ≤ 0.34763 ∧ ((0.34763 + 1e-5) ^ 2)⁻¹ ≤ (0.286 + 0.65) ^ 2 + (0.973 + 1.747) ^ 2 ∧ (0.286 + 0.65) ^ 2 + (0.973 + 1.747) ^ 2 ≤ (0.34763 ^ 2)⁻¹ -/ norm_num))
 --> left✝ : 0.34763 ≤ ‖n0 - n2‖⁻¹;  right✝ : ‖n0 - n2‖⁻¹ ≤ 0.34763 + 1e-5
 obtain ⟨_,_⟩:=w (n1-n2) 0.47266 (by norm_num) (nb _ _ _ (by simp [n1,n2];/-> ⊢ 0 ≤ 0.47266 ∧ ((0.47266 + 1e-5) ^ 2)⁻¹ ≤ (-1.444 + 0.65) ^ 2 + (0.214 + 1.747) ^ 2 ∧ (-1.444 + 0.65) ^ 2 + (0.214 + 1.747) ^ 2 ≤ (0.47266 ^ 2)⁻¹ -/ norm_num))
 --> left✝ : 0.47266 ≤ ‖n1 - n2‖⁻¹;  right✝ : ‖n1 - n2‖⁻¹ ≤ 0.47266 + 1e-5
 obtain ⟨_,_⟩:=w (n0-n3) 0.23133 (by norm_num) (nb _ _ _ (by simp [n0,n3];/-> ⊢ 0 ≤ 0.23133 ∧ ((0.23133 + 1e-5) ^ 2)⁻¹ ≤ (0.286 - 0.665) ^ 2 + (0.973 + 3.333) ^ 2 ∧ (0.286 - 0.665) ^ 2 + (0.973 + 3.333) ^ 2 ≤ (0.23133 ^ 2)⁻¹ -/ norm_num))
 --> left✝ : 0.23133 ≤ ‖n0 - n3‖⁻¹;  right✝ : ‖n0 - n3‖⁻¹ ≤ 0.23133 + 1e-5
 obtain ⟨_,_⟩:=w (n1-n3) 0.24232 (by norm_num) (nb _ _ _ (by simp [n1,n3];/-> ⊢ 0 ≤ 0.24232 ∧ ((0.24232 + 1e-5) ^ 2)⁻¹ ≤ (-1.444 - 0.665) ^ 2 + (0.214 + 3.333) ^ 2 ∧ (-1.444 - 0.665) ^ 2 + (0.214 + 3.333) ^ 2 ≤ (0.24232 ^ 2)⁻¹ -/ norm_num))
 --> left✝ : 0.24232 ≤ ‖n1 - n3‖⁻¹;  right✝ : ‖n1 - n3‖⁻¹ ≤ 0.24232 + 1e-5
 obtain ⟨_,_⟩:=w (n2-n3) 0.48537 (by norm_num) (nb _ _ _ (by simp [n2,n3];/-> ⊢ 0 ≤ 0.48537 ∧ ((0.48537 + 1e-5) ^ 2)⁻¹ ≤ (-0.65 - 0.665) ^ 2 + (-1.747 + 3.333) ^ 2 ∧ (-0.65 - 0.665) ^ 2 + (-1.747 + 3.333) ^ 2 ≤ (0.48537 ^ 2)⁻¹ -/ norm_num))
 --> left✝ : 0.48537 ≤ ‖n2 - n3‖⁻¹;  right✝ : ‖n2 - n3‖⁻¹ ≤ 0.48537 + 1e-5
 clear w
 simp only [nuclearRepulsion,nuclei,n0,n1,n2,n3,List.map,List.sum_cons,List.sum_nil,div_eq_mul_inv] at *
 --> left✝⁵ : 0.52933 ≤ ‖!₂[0.286, 0.973, 0] - !₂[-1.444, 0.214, 0]‖⁻¹
 --> right✝⁵ : ‖!₂[0.286, 0.973, 0] - !₂[-1.444, 0.214, 0]‖⁻¹ ≤ 0.52933 + 1e-5
 --> left✝⁴ : 0.34763 ≤ ‖!₂[0.286, 0.973, 0] - !₂[-0.65, -1.747, 0]‖⁻¹
 --> right✝⁴ : ‖!₂[0.286, 0.973, 0] - !₂[-0.65, -1.747, 0]‖⁻¹ ≤ 0.34763 + 1e-5
 --> left✝³ : 0.47266 ≤ ‖!₂[-1.444, 0.214, 0] - !₂[-0.65, -1.747, 0]‖⁻¹
 --> right✝³ : ‖!₂[-1.444, 0.214, 0] - !₂[-0.65, -1.747, 0]‖⁻¹ ≤ 0.47266 + 1e-5
 --> left✝² : 0.23133 ≤ ‖!₂[0.286, 0.973, 0] - !₂[0.665, -3.333, 0]‖⁻¹
 --> right✝² : ‖!₂[0.286, 0.973, 0] - !₂[0.665, -3.333, 0]‖⁻¹ ≤ 0.23133 + 1e-5
 --> left✝¹ : 0.24232 ≤ ‖!₂[-1.444, 0.214, 0] - !₂[0.665, -3.333, 0]‖⁻¹
 --> right✝¹ : ‖!₂[-1.444, 0.214, 0] - !₂[0.665, -3.333, 0]‖⁻¹ ≤ 0.24232 + 1e-5
 --> left✝ : 0.48537 ≤ ‖!₂[-0.65, -1.747, 0] - !₂[0.665, -3.333, 0]‖⁻¹
 --> right✝ : ‖!₂[-0.65, -1.747, 0] - !₂[0.665, -3.333, 0]‖⁻¹ ≤ 0.48537 + 1e-5  ⊢ (long)
 constructor <;> linarith
theorem main : Facts → Claim (-46.654) ∧ ¬Claim (-23.947) := by
 intro H
 --> H : Facts
 let S:=molecule 5 3 nuclei
 have L (f) (h:S.IsState f):-46.654≤S.energy f ∧ S.energy f≤(∫x,K f x+(coulomb nuclei x+eu)*f x^2)-23.947 := by
  have N:=HI.of h.2.2.2 one_ne_zero
  --> N : HI (fun x => f x ^ 2) 1
  obtain ⟨v,a,b⟩:=low H h.1 h.2.1 N
  --> v : ℝ;  a : HI (fun x => K f x + coulomb nuclei x * f x ^ 2) v;  b : -53.395 ≤ v
  have e (t):∫x,K f x+(coulomb nuclei x+t)*f x^2=v+t:=((a.add (N.m t)).c (fun x=>by ring) (by ring)).2
  have:S.energy f=v+nuclearRepulsion nuclei := by rw [←e];/-> ⊢ S.energy f = ∫ (x : X), K f x + (coulomb nuclei x + nuclearRepulsion nuclei) * f x ^ 2 -/ simp only [S,Particles.energy,molecule,kinetic,K,ev,mul_one]
  rw [this,e,eu];/-> ⊢ -46.654 ≤ v + nuclearRepulsion nuclei ∧ v + nuclearRepulsion nuclei ≤ v + 30.689 - 23.947 -/ constructor <;> linarith [nr.1,nr.2]
 obtain ⟨a,b,c⟩:=trial 17280
 --> a : Integrable (fun x => ps 17280 x ^ 2) volume;  b : Integrable (K (ps 17280)) volume
 --> c : HI (fun x => K (ps 17280) x + (coulomb nuclei x + eu) * ps 17280 x ^ 2) (∑ s ∈ range 17280, ∑ t ∈ range 17280, SS s t * (HH s t + eu))
 obtain ⟨g,s,k,p,n⟩:=cut (pss _) (pau H) a b c H.2.2.2.1
 --> g : X → ℝ;  s : ContDiff ℝ (↑⊤) g;  k : HasCompactSupport g;  p : Pauli 3 g
 --> n : ∫ (x : X), K g x + (coulomb nuclei x + eu) * g x ^ 2 < 0
 clear a b c
 have g1:=s.continuous
 --> g1 : Continuous g
 have P:0<∫x,g x^2 := by
  obtain ⟨x,h⟩:∃x,g x≠0 := by
   by_contra! h;rw [show g=fun _=>0 from funext h] at n;/-> n : ∫ (x : X), K (fun x => 0) x + (coulomb nuclei x + eu) * (fun x => 0) x ^ 2 < 0;  h : ∀ (x : X), g x = 0  ⊢ False -/ simp [K] at n
  exact integral_pos_of_integrable_nonneg_nonzero (x:=x) (by fun_prop) (ic k (by fun_prop) (by simp)) (fun x=>sq_nonneg _) (by simpa)
 obtain ⟨t,ht⟩:∃t:ℝ,t^2=(∫x,g x^2)⁻¹:=⟨_,sq_sqrt (by positivity)⟩
 have st:S.IsState fun x=>t*g x:=⟨by fun_prop,k.mul_left,fun i j a b x=>by simp only [p i j a b,mul_neg],by simp only [mul_pow,integral_const_mul,ht,inv_mul_cancel₀ P.ne']⟩
 have lb:-46.654∈lowerBounds (S.energy '' {f|S.IsState f}) := by rintro _ ⟨f,h,rfl⟩;/-> f : (Fin 5 → Space) → ℝ;  h : f ∈ {f | S.IsState f}  ⊢ -46.654 ≤ S.energy f -/ exact (L f h).1
 refine ⟨le_csInf ⟨_,_,st,rfl⟩ lb,fun h=>?_⟩
 --> h : Claim (-23.947)  ⊢ False
 have u:=(le_trans h (csInf_le ⟨_,lb⟩ ⟨_,st,rfl⟩)).trans (L _ st).2
 --> u : -23.947 ≤ (∫ (x : X), K (fun x => t * g x) x + (coulomb nuclei x + eu) * (t * g x) ^ 2) - 23.947
 have e (x):K (fun x=>t*g x) x+(coulomb nuclei x+eu)*(t*g x)^2=t^2*(K g x+(coulomb nuclei x+eu)*g x^2) := by
  simp only [K,fderiv_const_mul (s.differentiable (by simp) x),ContinuousLinearMap.smul_apply,smul_eq_mul,mul_pow,mul_div_assoc,←mul_sum];/-> ⊢ t ^ 2 * ∑ i, ∑ i_1, (fderiv ℝ g x) (ev i i_1) ^ 2 / 2 + (coulomb nuclei x + eu) * (t ^ 2 * g x ^ 2) = t ^ 2 * (∑ i, ∑ k, (fderiv ℝ g x) (ev i k) ^ 2 / 2 + (coulomb nuclei x + eu) * g x ^ 2) -/ ring
 simp only [e,integral_const_mul,ht] at u
 --> u : -23.947 ≤ ((∫ (x : X), g x ^ 2)⁻¹ * ∫ (a : X), K g a + (coulomb nuclei a + eu) * g a ^ 2) - 23.947
 linarith [mul_neg_of_pos_of_neg (inv_pos.2 P) n]
```
